# Energy of the ion CH₆BeN⁺ (SMILES [BeH][CH2][NH3+]): bounds proved in Lean

## Problem

I want rigorous lower and upper bounds on the ground-state energy of the ion CH₆BeN⁺ (SMILES [BeH][CH2][NH3+]), in hartree. It has 22 electrons, whose total spin is free. The Hamiltonian is the nonrelativistic Coulomb one, with fixed point nuclei, and the energy includes their repulsion. The Lean file below gives their positions in bohr.

## Result

The exact value is between -133.5936 and -110.2285. The bounds differ by 17% of the size of the lower one.

## The claim in Lean 4

```lean
import Mathlib

open MeasureTheory

abbrev Space := EuclideanSpace ℝ (Fin 3)

/-- `N` quantum particles: their masses, their potential energy, and a condition on their wave function. -/
structure Particles (N : ℕ) where
  mass : Fin N → ℝ
  potential : (Fin N → Space) → ℝ
  Allowed : ((Fin N → Space) → ℝ) → Prop

def Particles.IsState {N : ℕ} (S : Particles N) (ψ : (Fin N → Space) → ℝ) : Prop :=
  ContDiff ℝ (⊤ : ℕ∞) ψ ∧ HasCompactSupport ψ ∧ S.Allowed ψ ∧ ∫ x, ψ x ^ 2 = 1

noncomputable def kinetic {N : ℕ} (mass : Fin N → ℝ) (ψ : (Fin N → Space) → ℝ)
    (x : Fin N → Space) : ℝ :=
  ∑ i, ∑ k, fderiv ℝ ψ x (Pi.single i (EuclideanSpace.single k 1)) ^ 2 / (2 * mass i)

noncomputable def Particles.energy {N : ℕ} (S : Particles N) (ψ : (Fin N → Space) → ℝ) : ℝ :=
  ∫ x, (kinetic S.mass ψ x + S.potential x * ψ x ^ 2)

noncomputable def Particles.groundEnergy {N : ℕ} (S : Particles N) : ℝ :=
  sInf (S.energy '' {ψ | S.IsState ψ})

/-- The Pauli principle for electrons, of which the first `up` have spin up and the rest spin down. -/
def Pauli {N : ℕ} (up : ℕ) (ψ : (Fin N → Space) → ℝ) : Prop :=
  ∀ i j : Fin N, i ≠ j → (i.val < up ↔ j.val < up) → ∀ x, ψ (x ∘ Equiv.swap i j) = -ψ x

/-- The Coulomb energy of electrons at `x`, among nuclei given as (charge, position). -/
noncomputable def coulomb {N : ℕ} (nuclei : List (ℝ × Space)) (x : Fin N → Space) : ℝ :=
  ∑ i, ((∑ j ∈ Finset.Iio i, 1 / ‖x i - x j‖) - (nuclei.map fun n => n.1 / ‖x i - n.2‖).sum)

/-- The Coulomb repulsion of the nuclei, with each pair counted once. -/
noncomputable def nuclearRepulsion : List (ℝ × Space) → ℝ
  | [] => 0
  | n :: rest => (rest.map fun m => n.1 * m.1 / ‖n.2 - m.2‖).sum + nuclearRepulsion rest

/-- `N` electrons, `up` of them with spin up, among fixed nuclei. -/
noncomputable def molecule (N up : ℕ) (nuclei : List (ℝ × Space)) : Particles N where
  mass _ := 1
  potential x := coulomb nuclei x + nuclearRepulsion nuclei
  Allowed := Pauli up

/-- The same particles, with a further condition on their wave function. -/
def Particles.restrict {N : ℕ} (S : Particles N) (P : ((Fin N → Space) → ℝ) → Prop) : Particles N :=
  { S with Allowed := fun ψ => S.Allowed ψ ∧ P ψ }

/-- The same particles, with `V` added to their potential energy. -/
def Particles.perturb {N : ℕ} (S : Particles N) (V : (Fin N → Space) → ℝ) : Particles N :=
  { S with potential := fun x => S.potential x + V x }

/-- The energy levels, by the min-max principle. They are counted from 0, with multiplicity. -/
noncomputable def Particles.level {N : ℕ} (S : Particles N) (k : ℕ) : ℝ :=
  sInf {E | ∃ ψ : Fin (k + 1) → (Fin N → Space) → ℝ, ∀ c : Fin (k + 1) → ℝ, ∑ a, c a ^ 2 = 1 →
    S.IsState (∑ a, c a • ψ a) ∧ S.energy (∑ a, c a • ψ a) ≤ E}

noncomputable def mean {N : ℕ} (f ψ : (Fin N → Space) → ℝ) : ℝ :=
  ∫ x, f x * ψ x ^ 2

/-- The value of `A` in the ground state, or its least value if there are several: the lower limit of
`A ψ` as the energy of `ψ` tends to the lowest. -/
noncomputable def Particles.groundValue {N : ℕ} (S : Particles N) (A : ((Fin N → Space) → ℝ) → ℝ) : ℝ :=
  sSup {a | ∃ ε > 0, ∀ ψ, S.IsState ψ → S.energy ψ ≤ S.groundEnergy + ε → a ≤ A ψ}

noncomputable def nuclei : List (ℝ × Space) :=
  [(4, !₂[-3.311, 0.528, 0]), (6, !₂[-0.418, -1.032, 0]), (7, !₂[1.985, 0.559, 0]),
   (1, !₂[-5.428, 1.818, 0]), (1, !₂[-0.261, -2.276, -1.656]), (1, !₂[-0.261, -2.276, 1.656]),
   (1, !₂[2.105, 1.716, 1.558]), (1, !₂[3.597, -0.533, 0]), (1, !₂[2.105, 1.716, -1.558])]

noncomputable def quantity : ℝ :=
  (molecule 22 11 nuclei).groundEnergy

def Claim (bound : ℝ) : Prop :=
  bound ≤ quantity
```

## Numerical facts

These assertions were checked in ball arithmetic. The proof assumes them, as the proposition `Facts` about exact real numbers, with their definitions in the namespace `Numerics`. A body of `...` stands for an array in the certificate.

```python
# Left out here: 68 repetitive lines, which define qm_gauss_derivative, qm_gauss_coefficient, qm_boys_down, qm_hermite_coulomb, qm_expansion, qm_product, qm_overlap, qm_slopes, qm_triple, qm_oscillator.

def nZ(a:Nat)->Real:
    return real(4) if a==0 else real(6) if a==1 else real(7) if a==2 else real(1) if a==3 else real(1) if a==4 else real(1) if a==5 else real(1) if a==6 else real(1) if a==7 else real(1)
def nX(a:Nat,k:Nat)->Real:
    return (real(-3.311) if k==0 else real(0.528) if k==1 else real(0)) if a==0 else (real(-0.418) if k==0 else real(-1.032) if k==1 else real(0)) if a==1 else (real(1.985) if k==0 else real(0.559) if k==1 else real(0)) if a==2 else (real(-5.428) if k==0 else real(1.818) if k==1 else real(0)) if a==3 else (real(-0.261) if k==0 else real(-2.276) if k==1 else real(-1.656)) if a==4 else (real(-0.261) if k==0 else real(-2.276) if k==1 else real(1.656)) if a==5 else (real(2.105) if k==0 else real(1.716) if k==1 else real(1.558)) if a==6 else (real(3.597) if k==0 else real(-0.533) if k==1 else real(0)) if a==7 else (real(2.105) if k==0 else real(1.716) if k==1 else real(-1.558))
def F0(x:Real)->Real:
    return boys(0,x) if x<0.000001 else erf(sqrt(x))/sqrt(x)*sqrt(pi)/2
def F1(x:Real,f:Real)->Real:
    return boys(1,x) if x<0.000001 else (f-exp(-x))/(2*x)
def rep(p:Real,q:Real,s:Real)->Real:
    return 2*pi**2*sqrt(pi/(p+q))/(p*q)*F0(p*q/(p+q)*s)
def ovl(a:Real,b:Real,s:Real)->Real:
    return exp(-(a*b/(a+b))*s)*sqrt(pi/(a+b))**3
enuc=sum(nZ(a)*nZ(b)/sqrt(sum((nX(a,k)-nX(b,k))**2 for k in range(3))) for a in range(9) for b in range(a))

def uM()->Nat: ...
def ua(p:Nat)->Real: ...
def uX(p:Nat,k:Nat)->Real: ...
def uC(i:Nat,p:Nat)->Real: ...
def ud(p:Nat,q:Nat)->Real:
    return sum((uX(p,k)-uX(q,k))**2 for k in range(3))
def um(p:Nat,q:Nat)->Real:
    return ua(p)*ua(q)/(ua(p)+ua(q))
@table(uM(),uM())
def uS(p:Nat,q:Nat)->Real:
    return ovl(ua(p),ua(q),ud(p,q))
@table(uM(),uM())
def uK(p:Nat,q:Nat)->Real:
    return exp(-um(p,q)*ud(p,q))
@table(uM(),uM(),3)
def uR(p:Nat,q:Nat,k:Nat)->Real:
    return (ua(p)*uX(p,k)+ua(q)*uX(q,k))/(ua(p)+ua(q))
@table(11,11)
def uW(i:Nat,j:Nat)->Real:
    return sum(uC(j,p)*sum(uS(p,q)*uC(i,q) for q in range(uM())) for p in range(uM()))-sum(uW(k,j)*uW(k,i)/uW(k,k) for k in range(i))
@table(11,uM())
def uU(i:Nat,p:Nat)->Real:
    return (uC(i,p)-sum(uW(k,i)/sqrt(uW(k,k))*uU(k,p) for k in range(i)))/sqrt(uW(i,i))
@table(uM(),uM())
def uP(p:Nat,q:Nat)->Real:
    return sum(uU(i,p)*uU(i,q) for i in range(11))
def uH(p:Nat,q:Nat)->Real:
    return uS(p,q)*um(p,q)*(3-2*um(p,q)*ud(p,q))-sum(nZ(c)*(2*pi/(ua(p)+ua(q))*(uK(p,q)*F0((ua(p)+ua(q))*sum((uR(p,q,k)-nX(c,k))**2 for k in range(3))))) for c in range(9))
def uG(p:Nat,q:Nat,r:Nat,s:Nat)->Real:
    return uK(p,q)*uK(r,s)*rep(ua(p)+ua(q),ua(r)+ua(s),sum((uR(p,q,k)-uR(r,s,k))**2 for k in range(3)))
def uT(p:Nat,q:Nat)->Real:
    @table(uM(),uM())
    def t(r:Nat,s:Nat)->Real:
        return uG(p,q,r,s) if s<=r else 0
    return sum(((uP(p,q)+uP(p,q))*(uP(r,s)+uP(r,s))-uP(p,s)*uP(q,r)-uP(p,s)*uP(q,r))*(t(r,s) if s<=r else t(s,r)) for r in range(uM()) for s in range(uM()))
@table(uM(),uM())
def uV(p:Nat,q:Nat)->Real:
    return uT(p,q) if q<=p else 0
uE=enuc+sum((uP(p,q)+uP(p,q))*uH(p,q) for p in range(uM()) for q in range(uM()))+sum(uV(p,q) if q<=p else uV(q,p) for p in range(uM()) for q in range(uM()))/2
assert all(0<ua(p) for p in range(uM()))
assert all(0<uW(i,i) for i in range(11))

def gB()->Nat: ...
def gI(j:Nat,k:Nat)->Nat: ...
def gR(j:Nat)->Nat: ...
def gM(j:Nat)->Nat: ...
def ga(j:Nat)->Real: ...
def gc(j:Nat)->Real: ...
def cq(j:Nat)->Real: ...
def cv(j:Nat)->Real: ...
def cX(j:Nat,k:Nat)->Real: ...
def cM(j:Nat)->Nat: ...
def eps()->Real: ...
def tN()->Nat: ...
def tI(i:Nat,k:Nat)->Nat: ...
def tW(i:Nat,k:Nat)->Real: ...
gn=gB()*16
def co(n:Nat)->Real:
    return real(n)/8388608-64
@table(gn,3)
def gX(j:Nat,k:Nat)->Real:
    return co(gI(j,k))
@table(gn)
def gca(j:Nat)->Real:
    return gc(j)/ga(j)
gtail=sum(gca(j)*exp(-12) for j in range(gn))
def nd(a:Nat,b:Nat)->Nat:
    return ((a-b)+(b-a))*((a-b)+(b-a))
def near(x:Nat,y:Nat,z:Nat,h:Nat,j:Nat)->Nat:
    return 1 if nd(x,gI(j,0))+nd(y,gI(j,1))+nd(z,gI(j,2))<(gR(j)+2*h)*(gR(j)+2*h) else 0
def rem(t:Real)->Real:
    return 1+0.73*t if t<1 else exp(t)+t
def cc(x:Nat,y:Nat,z:Nat,k:Nat)->Real:
    return co(x if k==0 else y if k==1 else z)
def nal(Z:Real,d:Real,r:Real)->Real:
    return -(25000*Z**2) if d<3*r else -(Z*(1/d+2*r**2/d**3))
def nbe(Z:Real,d:Real,r:Real)->Real:
    return 0 if d<3*r else -(Z/(2*d**3))
def box(x:Nat,y:Nat,z:Nat,h:Nat,w:Real)->Nat:
    H=real(h)/8388608
    R=3*H**2
    R1=4.4*R
    R2=11*R**2
    @table(3)
    def c(k:Nat)->Real:
        return cc(x,y,z,k)
    @table(gn)
    def nr(j:Nat)->Nat:
        return near(x,y,z,h,j)
    @table(gB())
    def cnt(b:Nat)->Nat:
        return sum(nr(b*16+i) for i in range(16))
    @table(gn)
    def s(j:Nat)->Real:
        return 0 if nr(j)==0 else sum((c(k)-gX(j,k))**2 for k in range(3))
    @table(gn)
    def g(j:Nat)->Real:
        return 0 if nr(j)==0 else gc(j)*exp(-ga(j)*s(j))
    @table(17)
    def m(j:Nat)->Real:
        return 1/sqrt(w+cv(j))
    @table(17)
    def t(j:Nat)->Real:
        return m(j)**2*sum((c(k)-cX(j,k))**2 for k in range(3))
    @table(17)
    def f(j:Nat)->Real:
        return F0(t(j))
    @table(17)
    def cb(j:Nat)->Real:
        return cq(j)*(2*m(j)/sqrt(pi))*(m(j)**2*F1(t(j),f(j)))
    @table(9)
    def d(j:Nat)->Real:
        return sqrt(sum((c(k)-nX(j,k))**2 for k in range(3)))
    @table(9)
    def nb(j:Nat)->Real:
        return nbe(nZ(j),d(j),1.7321*H)
    return 1 if 2*H*sum(abs(sum(0 if cnt(b)==0 else sum(0 if nr(b*16+i)==0 else g(b*16+i)*ga(b*16+i)*(c(k)-gX(b*16+i,k)) for i in range(16)) for b in range(gB()))+sum(cb(j)*(c(k)-cX(j,k)) for j in range(17))+sum(nb(j)*(c(k)-nX(j,k)) for j in range(9))) for k in range(3))+R*max(sum(0 if cnt(b)==0 else sum(0 if nr(b*16+i)==0 else g(b*16+i)*ga(b*16+i) for i in range(16)) for b in range(gB()))+sum(cb(j) for j in range(17))+sum(nb(j) for j in range(9)),0)+1/sqrt(2*pi*w)-0.72 < sum(0 if cnt(b)==0 else sum(0 if nr(b*16+i)==0 else g(b*16+i) for i in range(16)) for b in range(gB()))+sum(cq(j)*(2*m(j)/sqrt(pi))*f(j) for j in range(17))+sum(nal(nZ(j),d(j),1.7321*H) for j in range(9)) and 2*H*sum(abs(sum(0 if cnt(b)==0 else sum(0 if nr(b*16+i)==0 else g(b*16+i)*(c(k)-gX(b*16+i,k)) for i in range(16)) for b in range(gB()))) for k in range(3))+sum(0 if cnt(b)==0 else sum(0 if nr(b*16+i)==0 else g(b*16+i)/ga(b*16+i)*rem(ga(b*16+i)**2*(R1*s(b*16+i)+R2)) for i in range(16)) for b in range(gB()))+gtail<eps() else 0
def wd(i:Nat,x:Nat,y:Nat,z:Nat)->Real:
    return exp(tW(i,3)+sum(tW(i,k)*cc(x,y,z,k) for k in range(3)))
def go(d:Nat,i:Nat,x:Nat,y:Nat,z:Nat)->Nat:
    h=2**(d-1)
    return 0 if d==0 else 1 if z+2*h<=536870912 else 1 if box(x+h,y+h,z+h,h,wd(i,x+h,y+h,z+h))==1 else go(d-1,i,x+0*h,y+0*h,z+0*h)*go(d-1,i,x+0*h,y+0*h,z+1*h)*go(d-1,i,x+0*h,y+1*h,z+0*h)*go(d-1,i,x+0*h,y+1*h,z+1*h)*go(d-1,i,x+1*h,y+0*h,z+0*h)*go(d-1,i,x+1*h,y+0*h,z+1*h)*go(d-1,i,x+1*h,y+1*h,z+0*h)*go(d-1,i,x+1*h,y+1*h,z+1*h)
assert all(0<ga(j) and 0<=gc(j) and 12<=ga(j)*(real(gR(j))/8388608)**2 for j in range(gn))
assert all(0<cv(j) and 0<=cq(j) for j in range(17))
assert all(gM(j)<gn and gM(gM(j))==j and ga(gM(j))==ga(j) and gc(gM(j))==gc(j) and gX(gM(j),0)==gX(j,0) and gX(gM(j),1)==gX(j,1) and gX(gM(j),2)==-gX(j,2) for j in range(gn))
assert all(cM(j)<17 and cM(cM(j))==j and cv(cM(j))==cv(j) and cq(cM(j))==cq(j) and cX(cM(j),0)==cX(j,0) and cX(cM(j),1)==cX(j,1) and cX(cM(j),2)==-cX(j,2) for j in range(17))

def kid(i:Nat,a:Nat,b:Nat,c:Nat)->Nat:
    return tI(i,4)+4*a+2*b+c
assert 0<tN() and tI(0,0)==0 and tI(0,1)==0 and tI(0,2)==0 and tI(0,3)==30
assert all(tI(i,4)==0 or all(kid(i,a,b,c)<tN() and tI(kid(i,a,b,c),3)+1==tI(i,3) and tI(kid(i,a,b,c),0)==tI(i,0)+a*2**(tI(i,3)-1) and tI(kid(i,a,b,c),1)==tI(i,1)+b*2**(tI(i,3)-1) and tI(kid(i,a,b,c),2)==tI(i,2)+c*2**(tI(i,3)-1) for a in range(2) for b in range(2) for c in range(2)) for i in range(tN()))
assert all(0<tI(i,4) or go(tI(i,3),i,tI(i,0),tI(i,1),tI(i,2))==1 for i in range(tN()))
assert all(abs(nX(j,k))<=14 for j in range(9) for k in range(3))
assert all(abs(gX(j,k))<=14 and 0.005<=ga(j) for j in range(gn) for k in range(3))
assert 1/sqrt(2*pi*100)-0.72<=sum(-(nZ(j)/50) for j in range(9)) and gtail<=eps()

def lz(a:Nat,j:Nat)->Real: ...
def lT(a:Nat,j:Nat)->Real: ...
kap=(1-eps())/2-0.00036
def gd(i:Nat,j:Nat)->Real:
    return sum((gX(i,k)-gX(j,k))**2 for k in range(3))
@table(gn,gn)
def lG(i:Nat,j:Nat)->Real:
    return rep(ga(i),ga(j),gd(i,j))/(4*pi*kap)
@table(gn,11)
def l1(i:Nat,a:Nat)->Real:
    return sum(lz(a,j)*lG(i,j) for j in range(gn))
@table(gn,gn)
def l2(i:Nat,j:Nat)->Real:
    return lG(i,j)-sum(lT(a,j)*l1(i,a) for a in range(11))
@table(gn,11)
def l3(j:Nat,a:Nat)->Real:
    return sum(lz(a,i)*l2(i,j) for i in range(gn))
def l4(i:Nat,j:Nat)->Real:
    return l2(i,j)-sum(lT(a,i)*l3(j,a) for a in range(11))
def lD(i:Nat)->Real:
    return gc(i)*sqrt(ga(i)/pi)**3
@table(gn,gn)
def lS(i:Nat,j:Nat)->Real:
    return ovl(ga(i),ga(j),gd(i,j))
ltr=sum(lz(a,i)*lS(i,j)*lz(a,j) for a in range(11) for i in range(gn) for j in range(gn))
def lsc(m:Real,s:Real)->Real:
    return 2*m/sqrt(pi)*F0(m**2*s)
lself=sum(cq(a)*lsc(1/sqrt(cv(a)+cv(b)),sum((cX(a,k)-cX(b,k))**2 for k in range(3)))*cq(b) for a in range(17) for b in range(17))
lE=enuc-lself/2-22*0.72-2*ltr
assert 0<kap
assert psd(gn,lambda i,j:(1/lD(i) if i==j else 0)-l4(i,j)-sum(lT(a,i)*lT(a,j) for a in range(11)))

assert -133.5936<=show(lE)
assert show(uE)< -110.2285
```

The certificate's arrays, by value or by size: uM = 96; ua: 96; uX: 96 × 3; uC: 11 × 96; cq: 17; cv: 17; cX: 17 × 3; cM = [0, 1, 2, 3, 4, 5, 6, 7, 8, 9, 10, 11, 12, 15, 16, 13, 14]; gB = 182; gI: 2912 × 3; gR: 2912; gM: 2912; ga: 2912; gc: 2912; eps = 0.17390736102374704; tN = 293465; tI: 293465 × 5; tW: 293465 × 4; lz: 11 × 2912; lT: 11 × 2912.

The calls to `show` printed:

```text
[-133.5212473520955283601275 +/- 1.86e-14]
[-110.2311984863439811577202 +/- 2.80e-9]
```

## Proof

Comments that start with `-->` or `/->` are Lean's own output: what is new in the first goal and its hypotheses before the next tactic, apart from very long entries. In them, … is a subterm that hasn't changed since that goal or hypothesis was last shown.

```lean
-- Left out here: 1213 repetitive declarations (Config, unit, unitOf, …, gaussian_poincare).
section
section
open QM Finset Real Numerics
noncomputable def gs (a:ℝ) (A:Space) := gto a A (fun _=>0)
lemma gs_eq (a A x) : gs a A x=exp (-a*‖x-A‖^2) := by simp [gs,gto]
lemma gs_tr {a} (h:0<a) (A) : Trial (gs a A) := by unfold gs; /-> ⊢ Trial (gto a A fun x => 0) -/ fun_prop (disch:=assumption)
def vc (f:ℕ→ℝ):Space := !₂[f 0,f 1,f 2]
lemma vc_ap (f) (k:Fin 3) : vc f k=f k := by fin_cases k <;> rfl
lemma nsq (x y:Space) : ‖x-y‖^2=(x 0-y 0)^2+(x 1-y 1)^2+(x 2-y 2)^2 := by
  simp [EuclideanSpace.norm_sq_eq,Fin.sum_univ_three]
lemma vsq (f g) : ‖vc f-vc g‖^2=∑ k∈range 3,(f k-g k)^2 := by
  simp [nsq,vc,sum_range_succ]
lemma F0_eq (x) : F0 x=boys 0 x := by
  unfold F0; split_ifs with h; /-> h : x < 1e-6  ⊢ boys 0 x = boys 0 x -/ rfl
  --> h : ¬x < 1e-6  ⊢ erf √x / √x * √π / 2 = boys 0 x
  have p:0<x := by linarith
  have := softCoulomb_eq_erf 1 (sqrt_pos.2 p).ne'
  --> this : softCoulomb 1 √x = erf (1 * √x) / √x
  rw [softCoulomb_eq_boys,sq_sqrt p.le] at this
  --> this : 2 * 1 / √π * boys 0 (1 ^ 2 * x) = erf (1 * √x) / √x
  simp only [one_mul,one_pow] at this
  --> this : 2 * 1 / √π * boys 0 x = erf √x / √x
  rw [←this]; /-> ⊢ 2 * 1 / √π * boys 0 x * √π / 2 = boys 0 x -/ field_simp
lemma F1_eq (x) : F1 x (boys 0 x)=boys 1 x := by
  unfold F1; split_ifs with h; /-> h : x < 1e-6  ⊢ boys 1 x = boys 1 x -/ rfl
  --> h : ¬x < 1e-6  ⊢ (boys 0 x - rexp (-x)) / (2 * x) = boys 1 x
  have p:0<x := by linarith
  have := boys_succ 0 x
  --> this : (2 * ↑0 + 1) * boys 0 x = 2 * x * boys (0 + 1) x + rexp (-x)
  norm_num at this
  --> this : boys 0 x = 2 * x * boys 1 x + rexp (-x)
  rw [this]; field_simp; /-> ⊢ 2 * x * boys 1 x + rexp (-x) - rexp (-x) = 2 * x * boys 1 x -/ ring
lemma ex0 (h u v) : qm_expansion 0 0 0 h u v=1 := by rw [qm_expansion]; simp
lemma hc0 (p) (A B:Space) : hermiteCoulomb 0 p ![0,0,0] (A-B)=F0 (p*‖A-B‖^2) := by
  rw [hermiteCoulomb_zero,F0_eq,nsq]; /-> ⊢ (-2 * p) ^ 0 * boys 0 (p * ((A - B).ofLp 0 ^ 2 + (A - B).ofLp 1 ^ 2 + (A - B).ofLp 2 ^ 2)) = boys 0 (p * ((A.ofLp 0 - B.ofLp 0) ^ 2 + (A.ofLp 1 - B.ofLp 1) ^ 2 + (A.ofLp 2 - B.ofLp 2) ^ 2)) -/ simp
lemma hs0 (a A b B F) : hermiteSum a A (fun _=>0) b B (fun _=>0) F=exp (-(a*b/(a+b))*‖A-B‖^2)*F ![0,0,0] := by
  simp [hermiteSum,qm_product,ex0,nsq,mul_add,exp_add,mul_assoc]
lemma gs_ov {a b} (h:0<a+b) (A B) : ∫ x,gs a A x*gs b B x=ovl a b (‖A-B‖^2) := by
  unfold gs; rw [gto_overlap h]
  --> ⊢ ∏ k, qm_overlap a (A.ofLp k) 0 b (B.ofLp k) 0 = ovl a b (‖A - B‖ ^ 2)
  simp only [Fin.prod_univ_three,qm_overlap,qm_product,ex0,ovl,nsq,mul_add,exp_add]; ring
lemma gs_rep {a b c d} (h:0<a+b) (g:0<c+d) (A B C D) : ∫ x,∫ y,gs a A x*gs b B x*(gs c C y*gs d D y)/‖x-y‖=
 exp (-(a*b/(a+b))*‖A-B‖^2)*exp (-(c*d/(c+d))*‖C-D‖^2)*rep (a+b) (c+d) (‖productCentre a A b B-productCentre c C d D‖^2) := by
  unfold gs; rw [gto_repulsion h g,hs0,hs0,show (![0,0,0]+![0,0,0]:Fin 3→ℕ)=![0,0,0] by decide,hc0]
  --> ⊢ 2 * π ^ 2 * √(π / (a + b + (c + d))) / ((a + b) * (c + d)) * (… * (… * ((-1) ^ (![0, 0, 0] 0 + ![0, 0, 0] 1 + ![0, 0, 0] 2) * F0 ((a + b) * (c + d) / (a + b + (c + d)) * … ^ 2)))) = rexp (-(a * b / (a + b)) * ‖A - B‖ ^ 2) * rexp (-(c * d / (c + d)) * ‖C - D‖ ^ 2) * rep (a + b) (c + d) (‖productCentre a A b B - productCentre c C d D‖ ^ 2)
  simp [rep]; /-> ⊢ … * (rexp (-(a * b / (a + b) * ‖A - B‖ ^ 2)) * (rexp (-(c * d / (c + d) * ‖C - D‖ ^ 2)) * …)) = rexp (-(a * b / (a + b) * ‖A - B‖ ^ 2)) * rexp (-(c * d / (c + d) * ‖C - D‖ ^ 2)) * (2 * π ^ 2 * √(π / (a + b + (c + d))) / ((a + b) * (c + d)) * F0 ((a + b) * (c + d) / (a + b + (c + d)) * … ^ 2)) -/ ring
lemma gs_rep2 {a c} (h:0<a) (g:0<c) (A C) : ∫ x,∫ y,gs a A x*gs c C y/‖x-y‖=rep a c (‖A-C‖^2) := by
  simpa [gs_eq,productCentre,h.ne',g.ne'] using gs_rep (a:=a) (c:=c) (b:=0) (d:=0) (by simpa) (by simpa) A A C C
lemma slope0 {a b:ℝ} (h:0<a+b) (A B) : qm_slopes a A 0 b B 0=qm_overlap a A 0 b B 0*(2*(a*b/(a+b))-4*(a*b/(a+b))^2*(A-B)^2) := by
  simp [qm_slopes,qm_overlap,qm_product,qm_expansion]
  --> ⊢ 2 * a * (2 * b * (rexp (-(a * b / (a + b) * (A - B) ^ 2)) * (b * (B - A) / (a + b) * (a * (A - B) / (a + b)) + (a + b)⁻¹ * 2⁻¹) * √(π / (a + b)))) = rexp (-(a * b / (a + b) * (A - B) ^ 2)) * √(π / (a + b)) * …
  field_simp; /-> ⊢ 2 * a * b * (2 * a * b * (A - B) * (B - A) + (a + b)) = a * b * (2 * (a + b) - a * b * (A - B) ^ 2 * 4) -/ ring
noncomputable def vn (y:Space):ℝ := -∑ a∈range 9,nZ a/‖y-vc (nX a)‖
@[fun_prop] lemma vn_w : Weight vn := by unfold vn; fun_prop
lemma nuc_eq : nuclei=nucleiOf 9 nZ nX := rfl
lemma vn_eq (y) : (nuclei.map fun n=>n.1/‖y-n.2‖).sum= -vn y := by
  rw [nuc_eq,sum_nucleiOf,vn,neg_neg]; /-> ⊢ ∑ a ∈ range 9, (nZ a, !₂[nX a 0, nX a 1, nX a 2]).1 / ‖y - (nZ a, !₂[nX a 0, nX a 1, nX a 2]).2‖ = ∑ a ∈ range 9, nZ a / ‖y - vc (nX a)‖ -/ rfl
lemma en_eq : nuclearRepulsion nuclei=enuc := by rw [nuc_eq,nuclearRepulsion_nucleiOf]; /-> ⊢ ∑ a ∈ range 9, ∑ b ∈ range a, nZ a * nZ b / √(∑ k ∈ range 3, (nX a k - nX b k) ^ 2) = enuc -/ rfl
lemma gs_h {a b} (h:0<a) (g:0<b) (A B) : form₁ vn (gs a A) (gs b B)=
 ovl a b (‖A-B‖^2)*(a*b/(a+b))*(3-2*(a*b/(a+b))*‖A-B‖^2)-∑ c∈range 9,nZ c*(2*π/(a+b)*(exp (-(a*b/(a+b))*‖A-B‖^2)*F0 ((a+b)*‖productCentre a A b B-vc (nX c)‖^2))) := by
  have p:=add_pos h g
  --> p : 0 < a + b
  have t:=gs_tr h A
  --> t : Trial (gs a A)
  have u:=gs_tr g B
  --> u : Trial (gs b B)
  rw [form₁_eq vn_w t u,sub_eq_add_neg (_*_)]
  --> ⊢ ∑ k, (∫ (x : Space), pd (unit k) (gs a A) x * pd (unit k) (gs b B) x) / 2 + ∫ (x : Space), vn x * (gs a A x * gs b B x) = … + -…
  congr 1
  --> ⊢ ∑ k, (∫ (x : Space), pd (unit k) (gs a A) x * pd (unit k) (gs b B) x) / 2 = ovl a b (‖A - B‖ ^ 2) * (a * b / (a + b)) * (3 - 2 * (a * b / (a + b)) * ‖A - B‖ ^ 2)
  · simp only [gs,gto_slopes p,slope0 p]
    --> ⊢ ∑ x, (∏ x_1, if x_1 = x then qm_overlap a (A.ofLp x_1) 0 b (B.ofLp x_1) 0 * (2 * (a * b / (a + b)) - 4 * (a * b / (a + b)) ^ 2 * (A.ofLp x_1 - B.ofLp x_1) ^ 2) else qm_overlap a (A.ofLp x_1) 0 b (B.ofLp x_1) 0) / 2 = …
    simp [Fin.sum_univ_three,Fin.prod_univ_three,qm_overlap,qm_product,ex0,ovl,nsq,mul_add,exp_add]; ring
  --> ⊢ ∫ (x : Space), vn x * (gs a A x * gs b B x) = -∑ c ∈ range 9, nZ c * (2 * π / (a + b) * (rexp (-(a * b / (a + b)) * ‖A - B‖ ^ 2) * F0 ((a + b) * ‖productCentre a A b B - vc (nX c)‖ ^ 2)))
  · simp only [vn,neg_mul _ (gs _ _ _*_),integral_neg,sum_mul]
    --> ⊢ -∫ (a_1 : Space), ∑ i ∈ range 9, nZ i / ‖a_1 - vc (nX i)‖ * (gs a A a_1 * gs b B a_1) = …
    rw [integral_finset_sum _ (fun _ _=>by fun_prop)]
    --> ⊢ -∑ i ∈ range 9, ∫ (a_1 : Space), … = …
    congr 1; refine sum_congr rfl fun c _=>?_
    --> c : ℕ;  x✝ : c ∈ range 9  ⊢ ∫ (a_1 : Space), nZ c / ‖a_1 - vc (nX c)‖ * (gs a A a_1 * gs b B a_1) = …
    simp only [div_eq_mul_one_div (nZ c),mul_assoc (nZ c),integral_const_mul,gs]
    --> ⊢ nZ c * ∫ (a_1 : Space), 1 / ‖a_1 - vc (nX c)‖ * (gto a A (fun x => 0) a_1 * gto b B (fun x => 0) a_1) = …
    rw [gto_coulomb p,hs0,hc0]
end
end

-- Module U
def U.Facts : Prop :=
  (∀ «p» : ℕ, «p» < (Numerics.«uM») → ((0 : ℝ) < (Numerics.«ua» «p»))) ∧
  (∀ «i» : ℕ, «i» < (11 : ℕ) → ((0 : ℝ) < (Numerics.«uW» «i» «i»))) ∧
  True
section
section
open QM Finset Real Numerics
lemma tri (f:ℕ→ℕ→ℝ) (h:∀ a b,f a b=f b a) (a b) : (if b≤a then (if b≤a then f a b else 0) else (if a≤b then f b a else 0))=f a b := by
  split_ifs <;> first | rfl | omega | apply h
lemma upper (h:U.Facts) : quantity≤uE := by
  obtain ⟨ha,hw,-⟩:=h
  --> ha : ∀ p < uM, 0 < ua p;  hw : ∀ i < 11, 0 < uW i i
  let b:=fun p=>gs (ua p) (vc (uX p))
  have hb:∀p<uM,Trial (b p):=fun p h=>gs_tr (ha p h) _
  have o:=orbitals_of_gramSchmidt (n:=11) (U:=uU) hb uS uC uW
    (fun p h q g=>by simp only [b]; rw [gs_ov (add_pos (ha p h) (ha q g)),vsq]; /-> p : ℕ;  h : p < uM;  q : ℕ;  g : q < uM  ⊢ ovl (ua p) (ua q) (∑ k ∈ range 3, (uX p k - uX q k) ^ 2) = uS p q -/ rfl)
    (fun j _ i _=>by rw [uW]) (fun i p=>by rw [uU]) hw
  --> o : Orbitals 11 (combine uM b uU)
  obtain ⟨t,p,n⟩:=occupy_spec (N:=22) o o rfl
  --> t : Trial (occupy 22 11 (combine uM b uU) (combine uM b uU))
  --> p : Pauli 11 (occupy 22 11 (combine uM b uU) (combine uM b uU))
  --> n : ∫ (x : Config 22), occupy 22 11 (combine uM b uU) (combine uM b uU) x ^ 2 = 1
  have e:=(elements_molecule 22 11 nuclei).density (P:=uP) (Q:=uP) hb o o rfl (fun _ _=>rfl) (fun _ _=>rfl)
  refine (regular_molecule 22 11 nuclei).groundEnergy_le ((smoothable_pauli 11).admits t p) (by rw [n]; norm_num) ?_
  --> ⊢ (molecule 22 11 nuclei).energy (occupy 22 11 (combine uM b uU) (combine uM b uU)) ≤ uE * ∫ (x : Config 22), occupy 22 11 (combine uM b uU) (combine uM b uU) x ^ 2
  rw [n,mul_one,←form_self,e,en_eq]
  --> ⊢ enuc + ∑ p ∈ range uM, ∑ q ∈ range uM, (uP p q + uP p q) * form₁ (fun y => -(List.map (fun n => n.1 / ‖y - n.2‖) nuclei).sum) (b p) (b q) + (∑ p ∈ range uM, ∑ q ∈ range uM, ∑ r ∈ range uM, ∑ s ∈ range uM, ((uP p q + uP p q) * (uP r s + uP r s) - uP p s * uP q r - uP p s * uP q r) * ∫ (y : Space) (z : Space), (b p * b q) y * (b r * b s) z / ‖y - z‖) / 2 ≤ uE
  have c (p q) : productCentre (ua p) (vc (uX p)) (ua q) (vc (uX q))=vc (uR p q) := by
    ext k; /-> k : Fin 3  ⊢ (productCentre (ua p) (vc (uX p)) (ua q) (vc (uX q))).ofLp k = (vc (uR p q)).ofLp k -/ simp [productCentre,vc_ap,uR]
  have k (p q) : uK p q=uK q p := by simp only [uK,um,ud,sub_sq_comm (uX p _),mul_comm (ua p),add_comm (ua p)]
  have r (p q k) : uR p q k=uR q p k := by simp only [uR,add_comm]
  have g1 (p q a b) : uG p q a b=uG p q b a := by simp only [uG,k a b,r a b,add_comm (ua a) (ua b)]
  have g2 (a b p q) : uG a b p q=uG b a p q := by simp only [uG,k a b,r a b,add_comm (ua a) (ua b)]
  have s (p q) : uT p q=uT q p := by
    simp only [uT,tri _ (g1 _ _)]
    --> ⊢ ∑ x ∈ range uM, ∑ x_1 ∈ range uM, ((uP p q + uP p q) * (uP x x_1 + uP x x_1) - uP p x_1 * uP q x - uP p x_1 * uP q x) * uG p q x x_1 = ∑ x ∈ range uM, ∑ x_1 ∈ range uM, ((uP q p + uP q p) * (uP x x_1 + uP x x_1) - uP q x_1 * uP p x - uP q x_1 * uP p x) * uG q p x x_1
    rw [sum_comm]; refine sum_congr rfl fun a _=>sum_congr rfl fun b _=>?_
    --> hb : ∀ p < uM, Trial (b✝ p);  o : Orbitals 11 (combine uM b✝ uU)
    --> t : Trial (occupy 22 11 (combine uM b✝ uU) (combine uM b✝ uU))
    --> p✝ : Pauli 11 (occupy 22 11 (combine uM b✝ uU) (combine uM b✝ uU))
    --> n : ∫ (x : Config 22), occupy 22 11 (combine uM b✝ uU) (combine uM b✝ uU) x ^ 2 = 1;  a : ℕ
    --> x✝¹ : a ∈ range uM;  b : ℕ;  x✝ : b ∈ range uM
    --> ⊢ ((uP p q + uP p q) * (uP b a + uP b a) - uP p a * uP q b - uP p a * uP q b) * uG p q b a = ((uP q p + uP q p) * (uP a b + uP a b) - uP q b * uP p a - uP q b * uP p a) * uG q p a b
    have z (p q) : uP p q=uP q p := by simp only [uP,mul_comm]
    rw [g1,g2,z p q,z a b]; /-> ⊢ ((uP q p + uP q p) * (uP b a + uP b a) - uP p a * uP q b - uP p a * uP q b) * uG q p a b = ((uP q p + uP q p) * (uP b a + uP b a) - uP q b * uP p a - uP q b * uP p a) * uG q p a b -/ ring
  simp only [uE,uV,tri _ s,vn_eq,neg_neg]
  --> ⊢ enuc + ∑ x ∈ range uM, ∑ x_1 ∈ range uM, (uP x x_1 + uP x x_1) * form₁ (fun y => vn y) (b x) (b x_1) + … ≤ enuc + ∑ p ∈ range uM, ∑ q ∈ range uM, (uP p q + uP p q) * uH p q + (∑ x ∈ range uM, ∑ q ∈ range uM, uT x q) / 2
  simp only [uT,tri _ (g1 _ _)]
  --> ⊢ … ≤ … + (∑ x ∈ range uM, ∑ q ∈ range uM, ∑ x_1 ∈ range uM, ∑ x_2 ∈ range uM, ((uP x q + uP x q) * (uP x_1 x_2 + uP x_1 x_2) - uP x x_2 * uP q x_1 - uP x x_2 * uP q x_1) * uG x q x_1 x_2) / 2
  refine le_of_eq (congrArg₂ (fun x y:ℝ=>enuc+x+y/2) ?_ ?_) <;> refine sum_congr rfl fun p hp=>sum_congr rfl fun q hq=>?_
  --> p : ℕ;  hp : p ∈ range uM;  q : ℕ;  hq : q ∈ range uM
  --> ⊢ (uP p q + uP p q) * form₁ (fun y => vn y) (b p) (b q) = (uP p q + uP p q) * uH p q
  · simp only [b]; rw [gs_h (ha p (mem_range.1 hp)) (ha q (mem_range.1 hq))]; simp only [c,vsq]; /-> ⊢ (uP p q + uP p q) * (ovl (ua p) (ua q) (∑ k ∈ range 3, (uX p k - uX q k) ^ 2) * (ua p * ua q / (ua p + ua q)) * (3 - 2 * (ua p * ua q / (ua p + ua q)) * ∑ k ∈ range 3, (uX p k - uX q k) ^ 2) - ∑ x ∈ range 9, nZ x * (2 * π / (ua p + ua q) * (rexp (-(ua p * ua q / (ua p + ua q)) * ∑ k ∈ range 3, (uX p k - uX q k) ^ 2) * F0 ((ua p + ua q) * ∑ k ∈ range 3, (uR p q k - nX x k) ^ 2)))) = (uP p q + uP p q) * uH p q -/ rfl
  --> p : ℕ;  hp : p ∈ range uM;  q : ℕ;  hq : q ∈ range uM
  --> ⊢ … = ∑ x ∈ range uM, ∑ x_1 ∈ range uM, ((uP p q + uP p q) * (uP x x_1 + uP x x_1) - uP p x_1 * uP q x - uP p x_1 * uP q x) * uG p q x x_1
  · refine sum_congr rfl fun r hr=>sum_congr rfl fun s hs=>?_
    --> r : ℕ;  hr : r ∈ range uM;  s : ℕ;  hs : s ∈ range uM
    --> ⊢ … = ((uP p q + uP p q) * (uP r s + uP r s) - uP p s * uP q r - uP p s * uP q r) * uG p q r s
    rw [mem_range] at hp hq hr hs
    --> hp : p < uM;  hq : q < uM;  hr : r < uM;  hs : s < uM
    simp only [b,Pi.mul_apply]; rw [gs_rep (add_pos (ha p hp) (ha q hq)) (add_pos (ha r hr) (ha s hs))]; simp only [c,vsq]; /-> ⊢ … * (rexp (-(ua p * ua q / (ua p + ua q)) * ∑ k ∈ range 3, (uX p k - uX q k) ^ 2) * rexp (-(ua r * ua s / (ua r + ua s)) * ∑ k ∈ range 3, (uX r k - uX s k) ^ 2) * rep (ua p + ua q) (ua r + ua s) (∑ k ∈ range 3, (uR p q k - uR r s k) ^ 2)) = … -/ rfl
end
end

-- Module B
def B.Facts : Prop :=
  (∀ «j» : ℕ, «j» < Numerics.«gn» → (((0 : ℝ) < (Numerics.«ga» «j»)) ∧ (((0 : ℝ) ≤ (Numerics.«gc» «j»)) ∧ ((12 : ℝ) ≤ ((Numerics.«ga» «j») * ((((Nat.cast (Numerics.«gR» «j») : ℝ)) / (8388608 : ℝ)) ^ (2 : ℕ))))))) ∧
  (∀ «j» : ℕ, «j» < (17 : ℕ) → (((0 : ℝ) < (Numerics.«cv» … (the rest restates the numerics in Lean)
section
section
open QM Finset Real Numerics
lemma blk (n:ℕ→ℕ) (f:ℕ→ℝ) (B:ℕ) : (∑ b∈range B,if (∑ i∈range 16,n (b*16+i))=0 then 0 else ∑ i∈range 16,if n (b*16+i)=0 then 0 else f (b*16+i))=∑ j∈range (B*16),if n j=0 then 0 else f j := by
  induction B with
  --> ⊢ (∑ b ∈ range 0, …) = ∑ j ∈ range (0 * 16), if n j = 0 then 0 else f j
  | zero => simp
  | succ B ih =>
    --> ih : (∑ b ∈ range B, if ∑ i ∈ range 16, n (b * 16 + i) = 0 then 0 else ∑ i ∈ range 16, if n (b * 16 + i) = 0 then 0 else f (b * 16 + i)) = ∑ j ∈ range (B * 16), if n j = 0 then 0 else f j
    --> ⊢ (∑ b ∈ range (B + 1), …) = ∑ j ∈ range ((B + 1) * 16), if n j = 0 then 0 else f j
    rw [sum_range_succ _ B,ih,show (B+1)*16=B*16+16 by ring,sum_range_add _ (B*16) 16,add_right_inj]
    --> ⊢ (if ∑ i ∈ range 16, n (B * 16 + i) = 0 then 0 else ∑ i ∈ range 16, if n (B * 16 + i) = 0 then 0 else f (B * 16 + i)) = ∑ x ∈ range 16, if n (B * 16 + x) = 0 then 0 else f (B * 16 + x)
    split_ifs with h
    --> h : ∑ i ∈ range 16, n (B * 16 + i) = 0
    --> ⊢ 0 = ∑ i ∈ range 16, if n (B * 16 + i) = 0 then 0 else f (B * 16 + i)
    · exact (sum_eq_zero fun i hi=>if_pos (sum_eq_zero_iff.1 h i hi)).symm
    --> h : ¬∑ i ∈ range 16, n (B * 16 + i) = 0
    --> ⊢ (∑ i ∈ range 16, …) = ∑ i ∈ range 16, if n (B * 16 + i) = 0 then 0 else f (B * 16 + i)
    · rfl
lemma etan (a b:ℝ) : exp a*(1+(b-a))≤exp b := by
  rw [show exp b=exp a*exp (b-a) by rw [←exp_add]; simp]
  gcongr; linarith [add_one_le_exp (b-a)]
lemma btan (a b:ℝ) : boys 0 a-(b-a)*boys 1 a≤boys 0 b := …  -- left out, as it's much like another proof
lemma erem {t T:ℝ} (h:t^2≤T) : exp t≤rem T+t := by
  unfold rem; split_ifs with g
  --> g : T < 1  ⊢ rexp t ≤ 1 + 0.73 * T + t
  · have a:|t|≤1 := (sq_le_one_iff_abs_le_one t).1 (by linarith)
    have b:=(abs_le.1 (Real.exp_bound a (n:=3) (by norm_num))).2
    --> b : rexp t - ∑ m ∈ range 3, t ^ m / ↑m.factorial ≤ |t| ^ 3 * (↑(Nat.succ 3) / (↑(Nat.factorial 3) * ↑3))
    norm_num [sum_range_succ,Nat.factorial] at b
    --> b : rexp t ≤ |t| ^ 3 * (2 / 9) + (1 + t + t ^ 2 / 2)
    nlinarith [sq_abs t,mul_le_mul_of_nonneg_left a (sq_nonneg |t|),sq_nonneg t]
  --> g : ¬T < 1  ⊢ rexp t ≤ rexp T + T + t
  · have a:t≤T := by nlinarith
    have b:-T≤t := by nlinarith
    linarith [exp_le_exp.2 a]
lemma ntan {Z d r p:ℝ} (z:0≤Z) (hp:0<p) (h:|r-d|≤p) : nal Z d p-nbe Z d p*(r^2-d^2)≤1/100000*(1/r^2)-Z/r := by
  unfold nal nbe; split_ifs with g
  --> g : d < 3 * p  ⊢ -(25000 * Z ^ 2) - 0 * (r ^ 2 - d ^ 2) ≤ 1 / 100000 * (1 / r ^ 2) - Z / r
  · linear_combination (1/100000)*sq_nonneg (1/r-50000*Z)
  --> g : ¬d < 3 * p
  --> ⊢ -(Z * (1 / d + 2 * p ^ 2 / d ^ 3)) - -(Z / (2 * d ^ 3)) * (r ^ 2 - d ^ 2) ≤ 1 / 100000 * (1 / r ^ 2) - Z / r
  · obtain ⟨a,b⟩:=abs_le.1 h
    --> a : -p ≤ r - d;  b : r - d ≤ p
    have hd:0<d := by linarith
    have hr:0<r := by linarith
    have k:(r-d)^2*(r+2*d)≤p^2*(4*r) := mul_le_mul (sq_le_sq' a b) (by linarith) (by positivity) (by positivity)
    have l:1/r≤1/d+2*p^2/d^3-(r^2-d^2)/(2*d^3) := by field_simp; /-> ⊢ d ^ 3 * 2 ≤ r * (2 * (d ^ 2 + 2 * p ^ 2) - (r ^ 2 - d ^ 2)) -/ nlinarith
    linear_combination Z*l+(1/100000)*sq_nonneg (1/r)
lemma nZ0 (j) : 0≤nZ j := by unfold nZ; /-> ⊢ 0 ≤ if j = 0 then 4 else if j = 1 then 6 else if j = 2 then 7 else if j = 3 then 1 else if j = 4 then 1 else if j = 5 then 1 else if j = 6 then 1 else if j = 7 then 1 else 1 -/ split_ifs <;> norm_num
lemma fam (p:Space) (c:ℕ→ℝ) (n) (X:ℕ→ℕ→ℝ) (a b f:ℕ→ℝ) (h:∀j<n,a j-b j*(‖p-vc (X j)‖^2-‖vc c-vc (X j)‖^2)≤f j) :
 ∑ j∈range n,a j-(2*∑ k:Fin 3,(p k-c k)*∑ j∈range n,b j*(c k-X j k))-‖p-vc c‖^2*∑ j∈range n,b j≤∑ j∈range n,f j := by
  simp only [Fin.sum_univ_three]
  --> ⊢ ∑ j ∈ range n, a j - 2 * ((p.ofLp 0 - c ↑0) * ∑ j ∈ range n, b j * (c ↑0 - X j ↑0) + (p.ofLp 1 - c ↑1) * ∑ j ∈ range n, b j * (c ↑1 - X j ↑1) + (p.ofLp 2 - c ↑2) * ∑ j ∈ range n, b j * (c ↑2 - X j ↑2)) - ‖p - vc c‖ ^ 2 * ∑ j ∈ range n, b j ≤ ∑ j ∈ range n, f j
  simp only [mul_sum,←sum_add_distrib,←sum_sub_distrib]
  --> ⊢ ∑ x ∈ range n, (a x - 2 * ((p.ofLp 0 - c ↑0) * (b x * (c ↑0 - X x ↑0)) + (p.ofLp 1 - c ↑1) * (b x * (c ↑1 - X x ↑1)) + (p.ofLp 2 - c ↑2) * (b x * (c ↑2 - X x ↑2))) - ‖p - vc c‖ ^ 2 * b x) ≤ ∑ j ∈ range n, f j
  refine sum_le_sum fun j hj=>le_trans (le_of_eq ?_) (h j (mem_range.1 hj))
  --> j : ℕ;  hj : j ∈ range n
  --> ⊢ a j - 2 * ((p.ofLp 0 - c ↑0) * (b j * (c ↑0 - X j ↑0)) + (p.ofLp 1 - c ↑1) * (b j * (c ↑1 - X j ↑1)) + (p.ofLp 2 - c ↑2) * (b j * (c ↑2 - X j ↑2))) - ‖p - vc c‖ ^ 2 * b j = a j - b j * (‖p - vc (X j)‖ ^ 2 - ‖vc c - vc (X j)‖ ^ 2)
  simp only [nsq,vc_ap]; /-> ⊢ … - ((p.ofLp 0 - c ↑0) ^ 2 + (p.ofLp 1 - c ↑1) ^ 2 + (p.ofLp 2 - c ↑2) ^ 2) * b j = a j - b j * ((p.ofLp 0 - X j ↑0) ^ 2 + (p.ofLp 1 - X j ↑1) ^ 2 + (p.ofLp 2 - X j ↑2) ^ 2 - ((c ↑0 - X j ↑0) ^ 2 + (c ↑1 - X j ↑1) ^ 2 + (c ↑2 - X j ↑2) ^ 2)) -/ ring
lemma ndc (a b) : (nd a b:ℝ)=((a:ℝ)-b)^2 := by
  rcases le_total a b with h|h <;> simp [nd,Nat.sub_eq_zero_of_le h,Nat.cast_sub h] <;> ring
noncomputable def gg (j) := gs (ga j) (vc (gX j))
noncomputable def vh (p:Space):ℝ := ∑ j∈range 9,(1/100000*(1/‖p-vc (nX j)‖^2)-nZ j/‖p-vc (nX j)‖)
def Good (p:Space):Prop := (∃w>0,1/√(2*π*w)-0.72≤∑ j∈range gn,gc j*gg j p+∑ j∈range 17,cq j*softCoulomb (1/√(w+cv j)) ‖p-vc (cX j)‖+vh p) ∧ ∑ j∈range gn,gc j/ga j*gg j p≤eps
lemma box_ok (F:B.Facts) {x y z h:ℕ} {w} (hw:0<w) (hh:0<h) (ok:Numerics.box x y z h w=1) (p:Space) (hp:∀k:Fin 3,|p k-cc x y z k|≤h/8388608) : Good p := by
  let c:=cc x y z
  let H:ℝ:=h/8388608
  have H0:0<H := by positivity
  change ∀k:Fin 3,|p k-c k|≤H at hp
  let nr:=near x y z h
  let s:=fun j=>if nr j=0 then 0 else ∑ k∈range 3,(c k-gX j k)^2
  let g:=fun j=>if nr j=0 then 0 else gc j*exp (-ga j*s j)
  let m:=fun j=>1/√(w+cv j)
  let t:=fun j=>m j^2*∑ k∈range 3,(c k-cX j k)^2
  let cb:=fun j=>cq j*(2*m j/√π)*(m j^2*F1 (t j) (F0 (t j)))
  let ca:=fun j=>cq j*(2*m j/√π)*F0 (t j)
  let d:=fun j=>√(∑ k∈range 3,(c k-nX j k)^2)
  let nb:=fun j=>nbe (nZ j) (d j) (1.7321*H)
  let na:=fun j=>nal (nZ j) (d j) (1.7321*H)
  let e:=fun j=>g j/ga j*rem (ga j^2*(4.4*(3*H^2)*s j+11*(3*H^2)^2))
  let S:=fun f:ℕ→ℝ=>∑ b∈range gB,if (∑ i∈range 16,nr (b*16+i))=0 then 0 else ∑ i∈range 16,if nr (b*16+i)=0 then 0 else f (b*16+i)
  have SS (f:ℕ→ℝ) (h:∀j,nr j=0→f j=0) : S f=∑ j∈range gn,f j := (blk nr f gB).trans (sum_congr rfl fun j _=>by split_ifs with k; /-> hh : 0 < h✝;  ok : Numerics.box x y z h✝ w = 1;  f : ℕ → ℝ;  h : ∀ (j : ℕ), nr j = 0 → f j = 0;  j : ℕ;  x✝ : j ∈ range gn;  k : nr j = 0  ⊢ 0 = f j -/ exacts [(h j k).symm,rfl])
  have S1 (f:ℕ→ℝ) := SS (fun j=>g j*f j) (fun j h=>by simp [g,h])
  --> S1 : ∀ (f : ℕ → ℝ), (S fun j => g j * f j) = ∑ j ∈ range gn, g j * f j
  have S2 (f:ℕ→ℝ) := SS (fun j=>g j*ga j*f j) (fun j h=>by simp [g,h])
  --> S2 : ∀ (f : ℕ → ℝ), (S fun j => g j * ga j * f j) = ∑ j ∈ range gn, g j * ga j * f j
  have O: 2*H*(∑ k∈range 3,|S (fun j=>g j*ga j*(c k-gX j k))+∑ j∈range 17,cb j*(c k-cX j k)+∑ j∈range 9,nb j*(c k-nX j k)|)+3*H^2*max (S (fun j=>g j*ga j)+∑ j∈range 17,cb j+∑ j∈range 9,nb j) 0+1/√(2*π*w)-0.72<S g+∑ j∈range 17,ca j+∑ j∈range 9,na j ∧ 2*H*(∑ k∈range 3,|S fun j=>g j*(c k-gX j k)|)+S e+gtail<eps := by
    by_contra n
    --> n : ¬(2 * H * ∑ k ∈ range 3, |(S fun j => g j * ga j * (c k - gX j k)) + ∑ j ∈ range 17, cb j * (c k - cX j k) + ∑ j ∈ range 9, nb j * (c k - nX j k)| + 3 * H ^ 2 * max ((S fun j => g j * ga j) + ∑ j ∈ range 17, cb j + ∑ j ∈ range 9, nb j) 0 + 1 / √(2 * π * w) - 0.72 < S g + ∑ j ∈ range 17, ca j + ∑ j ∈ range 9, na j ∧ 2 * H * ∑ k ∈ range 3, |S fun j => g j * (c k - gX j k)| + S e + gtail < eps)
    --> ⊢ False
    have : Numerics.box x y z h w=0 := if_neg n
    omega
  rw [SS g (fun j h=>by simp [g,h]),SS e (fun j h=>by simp [e,g,h])] at O
  --> O : … < ∑ j ∈ range gn, g j + ∑ j ∈ range 17, ca j + ∑ j ∈ range 9, na j ∧ … + ∑ j ∈ range gn, e j + gtail < eps
  simp only [S1,S2] at O
  --> O : 2 * H * ∑ x ∈ range 3, |∑ j ∈ range gn, g j * ga j * (c x - gX j x) + ∑ j ∈ range 17, cb j * (c x - cX j x) + ∑ j ∈ range 9, nb j * (c x - nX j x)| + 3 * H ^ 2 * max (∑ j ∈ range gn, g j * ga j + ∑ j ∈ range 17, cb j + ∑ j ∈ range 9, nb j) 0 + 1 / √(2 * π * w) - 0.72 < … ∧ 2 * H * ∑ x ∈ range 3, |∑ j ∈ range gn, g j * (c x - gX j x)| + ∑ j ∈ range gn, e j + gtail < eps
  have R:‖p-vc c‖^2≤3*H^2 := by
    have q (k):=sq_le_sq' (abs_le.1 (hp k)).1 (abs_le.1 (hp k)).2
    --> q : ∀ (k : Fin 3), (p.ofLp k - c ↑k) ^ 2 ≤ H ^ 2
    simp only [nsq,vc_ap]; /-> ⊢ (p.ofLp 0 - c ↑0) ^ 2 + (p.ofLp 1 - c ↑1) ^ 2 + (p.ofLp 2 - c ↑2) ^ 2 ≤ 3 * H ^ 2 -/ linarith only [q 0,q 1,q 2]
  have R':‖p-vc c‖≤1.7321*H := le_of_sq_le_sq (by nlinarith only [R,sq_nonneg H]) (by positivity)
  have L (b:ℕ→ℝ) : ∑ k:Fin 3,(p k-c k)*b k≤H*∑ k∈range 3,|b k| := by
    rw [sum_range,mul_sum]; refine sum_le_sum fun k _=>(le_abs_self _).trans ?_
    --> k : Fin 3;  x✝ : k ∈ univ  ⊢ |(p.ofLp k - c ↑k) * b ↑k| ≤ H * |b ↑k|
    rw [abs_mul]; gcongr; /-> ⊢ |p.ofLp k - c ↑k| ≤ H -/ exact hp k
  constructor
  --> ⊢ ∃ w > 0, 1 / √(2 * π * w) - 0.72 ≤ ∑ j ∈ range gn, gc j * gg j p + ∑ j ∈ range 17, cq j * softCoulomb (1 / √(w + cv j)) ‖p - vc (cX j)‖ + vh p
  · refine ⟨w,hw,?_⟩
    --> ⊢ 1 / √(2 * π * w) - 0.72 ≤ ∑ j ∈ range gn, gc j * gg j p + ∑ j ∈ range 17, cq j * softCoulomb (1 / √(w + cv j)) ‖p - vc (cX j)‖ + vh p
    have a:=fam p c gn gX g (fun j=>g j*ga j) (fun j=>gc j*gg j p) (fun j hj=>by
      --> j : ℕ;  hj : j < gn
      --> ⊢ g j - g j * ga j * (‖p - vc (gX j)‖ ^ 2 - ‖vc c - vc (gX j)‖ ^ 2) ≤ gc j * gg j p
      have z:=(F.1 j hj).2.1
      --> ok : Numerics.box x y z✝ h w = 1;  z : 0 ≤ gc j
      simp only [g,s,gg,gs_eq,←vsq]; split_ifs
      --> h✝ : nr j = 0
      --> ⊢ 0 - 0 * ga j * (‖p - vc (gX j)‖ ^ 2 - ‖vc c - vc (gX j)‖ ^ 2) ≤ gc j * rexp (-ga j * ‖p - vc (gX j)‖ ^ 2)
      · simp; /-> ⊢ 0 ≤ gc j * rexp (-(ga j * ‖p - vc (gX j)‖ ^ 2)) -/ positivity
      --> h✝ : ¬nr j = 0
      --> ⊢ gc j * rexp (-ga j * ‖vc c - vc (gX j)‖ ^ 2) - gc j * rexp (-ga j * ‖vc c - vc (gX j)‖ ^ 2) * ga j * … ≤ gc j * rexp (-ga j * ‖p - vc (gX j)‖ ^ 2)
      · linear_combination gc j*etan (-ga j*‖vc c-vc (gX j)‖^2) (-ga j*‖p-vc (gX j)‖^2))
    --> a : ∑ j ∈ range gn, g j - 2 * ∑ k, (p.ofLp k - c ↑k) * ∑ j ∈ range gn, g j * ga j * (c ↑k - gX j ↑k) - ‖p - vc c‖ ^ 2 * ∑ j ∈ range gn, g j * ga j ≤ ∑ j ∈ range gn, gc j * gg j p
    have b:=fam p c 17 cX ca cb (fun j=>cq j*softCoulomb (m j) ‖p-vc (cX j)‖) (fun j hj=>by
      --> j : ℕ;  hj : j < 17
      --> ⊢ ca j - cb j * (‖p - vc (cX j)‖ ^ 2 - ‖vc c - vc (cX j)‖ ^ 2) ≤ cq j * softCoulomb (m j) ‖p - vc (cX j)‖
      have z:=(F.2.1 j hj).2
      --> ok : Numerics.box x y z✝ h w = 1;  z : 0 ≤ cq j
      have z:0≤cq j*(2*m j/√π) := by positivity
      simp only [ca,cb,t,F0_eq,F1_eq,softCoulomb_eq_boys,←vsq]
      --> ⊢ cq j * (2 * m j / √π) * boys 0 (m j ^ 2 * ‖vc c - vc (cX j)‖ ^ 2) - cq j * (2 * m j / √π) * (m j ^ 2 * boys 1 (m j ^ 2 * ‖vc c - vc (cX j)‖ ^ 2)) * … ≤ cq j * (2 * m j / √π * boys 0 (m j ^ 2 * ‖p - vc (cX j)‖ ^ 2))
      linear_combination mul_le_mul_of_nonneg_left (btan (m j^2*‖vc c-vc (cX j)‖^2) (m j^2*‖p-vc (cX j)‖^2)) z)
    --> b : ∑ j ∈ range 17, ca j - 2 * ∑ k, (p.ofLp k - c ↑k) * ∑ j ∈ range 17, cb j * (c ↑k - cX j ↑k) - ‖p - vc c‖ ^ 2 * ∑ j ∈ range 17, cb j ≤ ∑ j ∈ range 17, cq j * softCoulomb (m j) ‖p - vc (cX j)‖
    have n:_≤vh p:=fam p c 9 nX na nb _ (fun j hj=>by
      --> j : ℕ;  hj : j < 9
      --> ⊢ na j - nb j * (‖p - vc (nX j)‖ ^ 2 - ‖vc c - vc (nX j)‖ ^ 2) ≤ 1 / 100000 * (1 / ‖p - vc (nX j)‖ ^ 2) - nZ j / ‖p - vc (nX j)‖
      simp only [na,nb,d,←vsq,sqrt_sq (norm_nonneg _)]
      --> ⊢ nal (nZ j) ‖vc c - vc (nX j)‖ (1.7321 * H) - nbe (nZ j) ‖vc c - vc (nX j)‖ (1.7321 * H) * … ≤ …
      exact ntan (nZ0 j) (by positivity) ((abs_norm_sub_norm_le _ _).trans (by simpa using R')))
    --> n : ∑ j ∈ range 9, na j - 2 * ∑ k, (p.ofLp k - c ↑k) * ∑ j ∈ range 9, nb j * (c ↑k - nX j ↑k) - ‖p - vc c‖ ^ 2 * ∑ j ∈ range 9, nb j ≤ vh p
    have l:=L fun k=>∑ j∈range gn,g j*ga j*(c k-gX j k)+∑ j∈range 17,cb j*(c k-cX j k)+∑ j∈range 9,nb j*(c k-nX j k)
    --> l : ∑ k, (p.ofLp k - c ↑k) * (∑ j ∈ range gn, g j * ga j * (c ↑k - gX j ↑k) + ∑ j ∈ range 17, cb j * (c ↑k - cX j ↑k) + ∑ j ∈ range 9, nb j * (c ↑k - nX j ↑k)) ≤ H * ∑ k ∈ range 3, |∑ j ∈ range gn, g j * ga j * (c k - gX j k) + ∑ j ∈ range 17, cb j * (c k - cX j k) + ∑ j ∈ range 9, nb j * (c k - nX j k)|
    have M (b:ℝ):‖p-vc c‖^2*b≤3*H^2*max b 0 := (mul_le_mul_of_nonneg_left (le_max_left b 0) (sq_nonneg _)).trans (mul_le_mul_of_nonneg_right R (le_max_right _ _))
    simp only [Fin.sum_univ_three,m] at a b n l
    --> a : ∑ j ∈ range gn, g j - 2 * ((p.ofLp 0 - c ↑0) * ∑ j ∈ range gn, g j * ga j * (c ↑0 - gX j ↑0) + (p.ofLp 1 - c ↑1) * ∑ j ∈ range gn, g j * ga j * (c ↑1 - gX j ↑1) + (p.ofLp 2 - c ↑2) * ∑ j ∈ range gn, g j * ga j * (c ↑2 - gX j ↑2)) - … ≤ ∑ j ∈ range gn, gc j * gg j p
    --> b : ∑ j ∈ range 17, ca j - 2 * ((p.ofLp 0 - c ↑0) * ∑ j ∈ range 17, cb j * (c ↑0 - cX j ↑0) + (p.ofLp 1 - c ↑1) * ∑ j ∈ range 17, cb j * (c ↑1 - cX j ↑1) + (p.ofLp 2 - c ↑2) * ∑ j ∈ range 17, cb j * (c ↑2 - cX j ↑2)) - … ≤ ∑ x ∈ range 17, cq x * softCoulomb (1 / √(w + cv x)) ‖p - vc (cX x)‖
    --> n : ∑ j ∈ range 9, na j - 2 * ((p.ofLp 0 - c ↑0) * ∑ j ∈ range 9, nb j * (c ↑0 - nX j ↑0) + (p.ofLp 1 - c ↑1) * ∑ j ∈ range 9, nb j * (c ↑1 - nX j ↑1) + (p.ofLp 2 - c ↑2) * ∑ j ∈ range 9, nb j * (c ↑2 - nX j ↑2)) - … ≤ vh p
    linear_combination a+b+n+2*l+O.1.le+M (∑ j∈range gn,g j*ga j+∑ j∈range 17,cb j+∑ j∈range 9,nb j)
  --> ⊢ ∑ j ∈ range gn, gc j / ga j * gg j p ≤ eps
  · have a:=fam p c gn gX (fun j=>-e j) (fun j=>-g j) (fun j=>gca j*exp (-12)-gc j/ga j*gg j p) (fun j hj=>by
      --> j : ℕ;  hj : j < gn
      --> ⊢ -e j - -g j * (‖p - vc (gX j)‖ ^ 2 - ‖vc c - vc (gX j)‖ ^ 2) ≤ gca j * rexp (-12) - gc j / ga j * gg j p
      obtain ⟨a,b,r⟩:=F.1 j hj
      --> a : 0 < ga j;  b : 0 ≤ gc j;  r : 12 ≤ ga j * (↑(gR j) / 8388608) ^ 2
      have k:0≤gc j/ga j := by positivity
      simp only [e,g,s,gg,gs_eq,←vsq,gca]; split_ifs with n
      --> n : nr j = 0
      --> ⊢ -(0 / ga j * rem (ga j ^ 2 * (4.4 * (3 * H ^ 2) * 0 + 11 * (3 * H ^ 2) ^ 2))) - -0 * … ≤ gc j / ga j * rexp (-12) - gc j / ga j * rexp (-ga j * ‖p - vc (gX j)‖ ^ 2)
      · have n:(gR j+2*h)*(gR j+2*h)≤nd x (gI j 0)+nd y (gI j 1)+nd z (gI j 2) := by simpa [nr,near] using n
        have n:=(Nat.cast_le (α:=ℝ)).2 n
        --> n : ↑((gR j + 2 * h) * (gR j + 2 * h)) ≤ ↑(nd x (gI j 0) + nd y (gI j 1) + nd z (gI j 2))
        push_cast [ndc] at n
        --> n : (↑(gR j) + 2 * ↑h) * (↑(gR j) + 2 * ↑h) ≤ (↑x - ↑(gI j 0)) ^ 2 + (↑y - ↑(gI j 1)) ^ 2 + (↑z - ↑(gI j 2)) ^ 2
        have u:gR j/8388608+2*H≤‖vc c-vc (gX j)‖ := le_of_sq_le_sq (by
          --> ⊢ (↑(gR j) / 8388608 + 2 * H) ^ 2 ≤ ‖vc c - vc (gX j)‖ ^ 2
          rw [vsq]; simp [sum_range_succ,c,cc,gX,co,H]; linear_combination (1/8388608^2)*n) (norm_nonneg _)
        have v:=norm_sub_le_norm_sub_add_norm_sub (vc c) p (vc (gX j))
        --> v : ‖vc c - vc (gX j)‖ ≤ ‖vc c - p‖ + ‖p - vc (gX j)‖
        rw [norm_sub_rev _ p] at v
        --> v : ‖vc c - vc (gX j)‖ ≤ ‖p - vc c‖ + ‖p - vc (gX j)‖
        have u:12≤ga j*‖p-vc (gX j)‖^2 := r.trans (by gcongr; /-> ⊢ ↑(gR j) / 8388608 ≤ ‖p - vc (gX j)‖ -/ linarith only [u,v,R',H0])
        have u:exp (-ga j*‖p-vc (gX j)‖^2)≤exp (-12) := exp_le_exp.2 (by linarith only [u])
        linear_combination mul_le_mul_of_nonneg_left u k
      --> n : ¬nr j = 0
      --> ⊢ -(gc j * rexp (-ga j * ‖vc c - vc (gX j)‖ ^ 2) / ga j * rem (ga j ^ 2 * (4.4 * (3 * H ^ 2) * ‖vc c - vc (gX j)‖ ^ 2 + 11 * (3 * H ^ 2) ^ 2))) - -(gc j * rexp (-ga j * ‖vc c - vc (gX j)‖ ^ 2)) * … ≤ gc j / ga j * rexp (-12) - gc j / ga j * rexp (-ga j * ‖p - vc (gX j)‖ ^ 2)
      · have u:=abs_norm_sub_norm_le (p-vc (gX j)) (vc c-vc (gX j))
        --> u : |‖p - vc (gX j)‖ - ‖vc c - vc (gX j)‖| ≤ ‖p - vc (gX j) - (vc c - vc (gX j))‖
        rw [sub_sub_sub_cancel_right] at u
        --> u : |‖p - vc (gX j)‖ - ‖vc c - vc (gX j)‖| ≤ ‖p - vc c‖
        generalize ‖p-vc (gX j)‖=A at u ⊢
        --> A : ℝ;  u : |A - ‖vc c - vc (gX j)‖| ≤ ‖p - vc c‖
        --> ⊢ … - … * (A ^ 2 - ‖vc c - vc (gX j)‖ ^ 2) ≤ gc j / ga j * rexp (-12) - gc j / ga j * rexp (-ga j * A ^ 2)
        generalize ‖vc c-vc (gX j)‖=D at u ⊢
        --> D : ℝ;  u : |A - D| ≤ ‖p - vc c‖
        --> ⊢ -(gc j * rexp (-ga j * D ^ 2) / ga j * rem (ga j ^ 2 * (4.4 * (3 * H ^ 2) * D ^ 2 + 11 * (3 * H ^ 2) ^ 2))) - -(gc j * rexp (-ga j * D ^ 2)) * (A ^ 2 - D ^ 2) ≤ …
        have u:=(sq_le_sq' (abs_le.1 u).1 (abs_le.1 u).2).trans R
        --> u : (A - D) ^ 2 ≤ 3 * H ^ 2
        have v:(A^2-D^2)^2≤4.4*(3*H^2)*D^2+11*(3*H^2)^2 := by
          linear_combination 4.4*D^2*u+11*pow_le_pow_left₀ (sq_nonneg _) u 2+0.4*sq_nonneg ((A-D)*(D-5*(A-D)))
        have v:=erem (t:=-ga j*(A^2-D^2)) (T:=ga j^2*(4.4*(3*H^2)*D^2+11*(3*H^2)^2)) (by linear_combination ga j^2*v)
        --> v : rexp (-ga j * (A ^ 2 - D ^ 2)) ≤ rem (ga j ^ 2 * (4.4 * (3 * H ^ 2) * D ^ 2 + 11 * (3 * H ^ 2) ^ 2)) + -ga j * (A ^ 2 - D ^ 2)
        rw [show exp (-ga j*A^2)=exp (-ga j*D^2)*exp (-ga j*(A^2-D^2)) by rw [←exp_add]; congr 1; /-> ⊢ -ga j * A ^ 2 = -ga j * D ^ 2 + -ga j * (A ^ 2 - D ^ 2) -/ ring]
        --> ⊢ … ≤ gc j / ga j * rexp (-12) - gc j / ga j * (rexp (-ga j * D ^ 2) * rexp (-ga j * (A ^ 2 - D ^ 2)))
        have i:gc j/ga j*ga j=gc j := by field_simp
        linear_combination mul_le_mul_of_nonneg_left v (mul_nonneg k (exp_pos (-ga j*D^2)).le)+mul_nonneg k (exp_pos (-12)).le-exp (-ga j*D^2)*(A^2-D^2)*i)
    --> a : ∑ j ∈ range gn, -e j - 2 * ∑ k, (p.ofLp k - c ↑k) * ∑ j ∈ range gn, -g j * (c ↑k - gX j ↑k) - ‖p - vc c‖ ^ 2 * ∑ j ∈ range gn, -g j ≤ ∑ j ∈ range gn, (gca j * rexp (-12) - gc j / ga j * gg j p)
    have l:=L fun k=>-∑ j∈range gn,g j*(c k-gX j k)
    --> l : ∑ k, (p.ofLp k - c ↑k) * -∑ j ∈ range gn, g j * (c ↑k - gX j ↑k) ≤ H * ∑ k ∈ range 3, |(-∑ j ∈ range gn, g j * (c k - gX j k))|
    have n:0≤∑ j∈range gn,g j := sum_nonneg fun j hj=>by
      --> j : ℕ;  hj : j ∈ range gn  ⊢ 0 ≤ g j
      have := (F.1 j (mem_range.1 hj)).2.1
      --> this : 0 ≤ gc j
      simp only [g]; /-> ⊢ 0 ≤ if nr j = 0 then 0 else gc j * rexp (-ga j * s j) -/ positivity
    simp only [Fin.sum_univ_three,neg_mul,sum_neg_distrib,abs_neg,sum_sub_distrib] at a l
    --> a : -∑ x ∈ range gn, e x - 2 * ((p.ofLp 0 - c ↑0) * -∑ x ∈ range gn, g x * (c ↑0 - gX x ↑0) + (p.ofLp 1 - c ↑1) * -∑ x ∈ range gn, g x * (c ↑1 - gX x ↑1) + (p.ofLp 2 - c ↑2) * -∑ x ∈ range gn, g x * (c ↑2 - gX x ↑2)) - ‖p - vc c‖ ^ 2 * -∑ x ∈ range gn, g x ≤ ∑ x ∈ range gn, gca x * rexp (-12) - ∑ x ∈ range gn, gc x / ga x * gg x p
    --> l : (p.ofLp 0 - c ↑0) * -∑ j ∈ range gn, g j * (c ↑0 - gX j ↑0) + (p.ofLp 1 - c ↑1) * -∑ j ∈ range gn, g j * (c ↑1 - gX j ↑1) + (p.ofLp 2 - c ↑2) * -∑ j ∈ range gn, g j * (c ↑2 - gX j ↑2) ≤ H * ∑ x ∈ range 3, |∑ j ∈ range gn, g j * (c x - gX j x)|
    have o:=O.2.le
    --> o : 2 * H * ∑ x ∈ range 3, |∑ j ∈ range gn, g j * (c x - gX j x)| + ∑ j ∈ range gn, e j + gtail ≤ eps
    unfold gtail at o
    --> o : … + ∑ j ∈ range gn, gca j * rexp (-12) ≤ eps
    linear_combination a+2*l+o+‖p-vc c‖^2*n
def Cub (d x y z:ℕ):Prop := ∀p:Space,0≤p 2→(co x≤p 0∧p 0<co (x+2^d))→(co y≤p 1∧p 1<co (y+2^d))→(co z≤p 2∧p 2<co (z+2^d))→Good p
lemma cube8 {d x y z} (h:∀a<2,∀b<2,∀c<2,Cub d (x+a*2^d) (y+b*2^d) (z+c*2^d)) : Cub (d+1) x y z := by
  have k {x t} (h:co x≤t∧t<co (x+2^(d+1))) : ∃a<2,co (x+a*2^d)≤t∧t<co (x+a*2^d+2^d) := by
    by_cases g:t<co (x+2^d)
    --> g : t < co (x + 2 ^ d)
    · exact ⟨0,by simp [h.1,g]⟩
    --> g : ¬t < co (x + 2 ^ d)
    · exact ⟨1,by simp,by simpa using g,by convert h.2 using 2; /-> ⊢ x + 1 * 2 ^ d + 2 ^ d = x + 2 ^ (d + 1) -/ ring⟩
  intro p o a b c
  --> p : Space;  o : 0 ≤ p.ofLp 2;  a : co x ≤ p.ofLp 0 ∧ p.ofLp 0 < co (x + 2 ^ (d + 1))
  --> b : co y ≤ p.ofLp 1 ∧ p.ofLp 1 < co (y + 2 ^ (d + 1))
  --> c : co z ≤ p.ofLp 2 ∧ p.ofLp 2 < co (z + 2 ^ (d + 1))  ⊢ Good p
  obtain ⟨a,a1,a2⟩:=k a; obtain ⟨b,b1,b2⟩:=k b; obtain ⟨c,c1,c2⟩:=k c
  --> a : ℕ;  a1 : a < 2;  a2 : co (x + a * 2 ^ d) ≤ p.ofLp 0 ∧ p.ofLp 0 < co (x + a * 2 ^ d + 2 ^ d)
  --> b : ℕ;  b1 : b < 2;  b2 : co (y + b * 2 ^ d) ≤ p.ofLp 1 ∧ p.ofLp 1 < co (y + b * 2 ^ d + 2 ^ d)
  --> c : ℕ;  c1 : c < 2;  c2 : co (z + c * 2 ^ d) ≤ p.ofLp 2 ∧ p.ofLp 2 < co (z + c * 2 ^ d + 2 ^ d)
  exact h a a1 b b1 c c1 p o a2 b2 c2
lemma go_ok (F:B.Facts) (d i) : ∀x y z,go d i x y z=1→Cub d x y z := by
  induction d with
  --> ⊢ ∀ (x y z : ℕ), go 0 i x y z = 1 → Cub 0 x y z
  | zero => intro x y z h; rw [go] at h; /-> x y z : ℕ -/ simp at h
  | succ d ih =>
    --> ih : ∀ (x y z : ℕ), go d i x y z = 1 → Cub d x y z
    --> ⊢ ∀ (x y z : ℕ), go (d + 1) i x y z = 1 → Cub (d + 1) x y z
    intro x y z h; rw [go] at h
    --> x y z : ℕ
    simp only [Nat.add_sub_cancel,Nat.succ_ne_zero,if_false] at h
    split_ifs at h with u v
    --> u : z + 2 * 2 ^ d ≤ 536870912;  h : 1 = 1
    · intro p o _ _ c
      --> p : Space;  o : 0 ≤ p.ofLp 2;  a✝¹ : co x ≤ p.ofLp 0 ∧ p.ofLp 0 < co (x + 2 ^ (d + 1))
      --> a✝ : co y ≤ p.ofLp 1 ∧ p.ofLp 1 < co (y + 2 ^ (d + 1))
      --> c : co z ≤ p.ofLp 2 ∧ p.ofLp 2 < co (z + 2 ^ (d + 1))  ⊢ Good p
      have u:=(Nat.cast_le (α:=ℝ)).2 u
      --> u : ↑(z + 2 * 2 ^ d) ≤ ↑536870912
      push_cast [co,pow_succ] at u c; exfalso; /-> u : ↑z + 2 * 2 ^ d ≤ 536870912;  c : ↑z / 8388608 - 64 ≤ p.ofLp 2 ∧ p.ofLp 2 < (↑z + 2 ^ d * 2) / 8388608 - 64  ⊢ False -/ linarith [c.2]
    --> u : ¬z + 2 * 2 ^ d ≤ 536870912
    --> v : Numerics.box (x + 2 ^ d) (y + 2 ^ d) (z + 2 ^ d) (2 ^ d) (wd i (x + 2 ^ d) (y + 2 ^ d) (z + 2 ^ d)) = 1
    --> h : 1 = 1
    · intro p _ a b c
      --> p : Space;  a✝ : 0 ≤ p.ofLp 2;  a : co x ≤ p.ofLp 0 ∧ p.ofLp 0 < co (x + 2 ^ (d + 1))
      --> b : co y ≤ p.ofLp 1 ∧ p.ofLp 1 < co (y + 2 ^ (d + 1))
      --> c : co z ≤ p.ofLp 2 ∧ p.ofLp 2 < co (z + 2 ^ (d + 1))  ⊢ Good p
      refine box_ok F (exp_pos _) (by positivity) v p fun k=>?_
      --> k : Fin 3  ⊢ |p.ofLp k - cc (x + 2 ^ d) (y + 2 ^ d) (z + 2 ^ d) ↑k| ≤ ↑(2 ^ d) / 8388608
      push_cast [co,pow_succ] at a b c
      --> a : ↑x / 8388608 - 64 ≤ p.ofLp 0 ∧ p.ofLp 0 < (↑x + 2 ^ d * 2) / 8388608 - 64
      --> b : ↑y / 8388608 - 64 ≤ p.ofLp 1 ∧ p.ofLp 1 < (↑y + 2 ^ d * 2) / 8388608 - 64
      --> c : ↑z / 8388608 - 64 ≤ p.ofLp 2 ∧ p.ofLp 2 < (↑z + 2 ^ d * 2) / 8388608 - 64
      rw [abs_le]; /-> ⊢ -(↑(2 ^ d) / 8388608) ≤ … ∧ p.ofLp k - cc (x + 2 ^ d) (y + 2 ^ d) (z + 2 ^ d) ↑k ≤ ↑(2 ^ d) / 8388608 -/ fin_cases k <;> simp [cc,co] <;> constructor <;> linarith [a.1,a.2,b.1,b.2,c.1,c.2]
    --> u : ¬z + 2 * 2 ^ d ≤ 536870912
    --> v : ¬Numerics.box (x + 2 ^ d) (y + 2 ^ d) (z + 2 ^ d) (2 ^ d) (wd i (x + 2 ^ d) (y + 2 ^ d) (z + 2 ^ d)) = 1
    · simp only [mul_eq_one] at h
      refine cube8 fun a _ b _ c _=>ih _ _ _ ?_
      --> a : ℕ;  x✝² : a < 2;  b : ℕ;  x✝¹ : b < 2;  c : ℕ;  x✝ : c < 2
      --> ⊢ go d i (x + a * 2 ^ d) (y + b * 2 ^ d) (z + c * 2 ^ d) = 1
      interval_cases a <;> interval_cases b <;> interval_cases c <;> simp only [h]
end
end

-- Module C
def C.Facts : Prop :=
  (((0 : ℕ) < (Numerics.«tN»)) ∧ (((Numerics.«tI» (0 : ℕ) (0 : ℕ)) = (0 : ℕ)) ∧ (((Numerics.«tI» (0 : ℕ) (1 : ℕ)) = (0 : ℕ)) ∧ (((Numerics.«tI» (0 : ℕ) (2 : ℕ)) = (0 : ℕ)) ∧ ((Numerics.«tI» (0 : ℕ) (3 : ℕ)) = (30 : ℕ)))))) ∧
  (∀ «i» : ℕ, «i» < (Numerics.«tN») → … (the rest restates the numerics in Lean)
section
section
open QM Finset Real Numerics
lemma tree (F:B.Facts) (G:C.Facts) (d) : ∀i<tN,tI i 3=d→Cub d (tI i 0) (tI i 1) (tI i 2) := by
  induction d using Nat.strong_induction_on with | _ d ih =>
  --> ih : ∀ m < d, ∀ i < tN, tI i 3 = m → Cub m (tI i 0) (tI i 1) (tI i 2)
  intro i hi e
  --> i : ℕ;  hi : i < tN;  e : tI i 3 = d
  rcases G.2.2.1 i hi with h|h
  --> h : 0 < tI i 4
  · have k:=(G.2.1 i hi).resolve_left h.ne'
    --> k : ∀ a < 2, ∀ b < 2, ∀ c < 2, kid i a b c < tN ∧ tI (kid i a b c) 3 + 1 = tI i 3 ∧ tI (kid i a b c) 0 = tI i 0 + a * 2 ^ (tI i 3 - 1) ∧ tI (kid i a b c) 1 = tI i 1 + b * 2 ^ (tI i 3 - 1) ∧ tI (kid i a b c) 2 = tI i 2 + c * 2 ^ (tI i 3 - 1)
    have := (k 0 (by simp) 0 (by simp) 0 (by simp)).2.1
    --> this : tI (kid i 0 0 0) 3 + 1 = tI i 3
    obtain ⟨n,rfl⟩:∃n,d=n+1:=⟨d-1,by omega⟩
    --> ⊢ Cub (n + 1) (tI i 0) (tI i 1) (tI i 2)
    refine cube8 fun a ha b hb c hc=>?_
    --> a : ℕ;  ha : a < 2;  b : ℕ;  hb : b < 2;  c : ℕ;  hc : c < 2
    --> ⊢ Cub n (tI i 0 + a * 2 ^ n) (tI i 1 + b * 2 ^ n) (tI i 2 + c * 2 ^ n)
    obtain ⟨p,q,r,s,t⟩:=k a ha b hb c hc
    --> p : kid i a b c < tN;  q : tI (kid i a b c) 3 + 1 = tI i 3
    --> r : tI (kid i a b c) 0 = tI i 0 + a * 2 ^ (tI i 3 - 1)
    --> s : tI (kid i a b c) 1 = tI i 1 + b * 2 ^ (tI i 3 - 1)
    --> t : tI (kid i a b c) 2 = tI i 2 + c * 2 ^ (tI i 3 - 1)
    simpa [r,s,t,e] using ih n (by omega) _ p (by omega)
  --> h : go (tI i 3) i (tI i 0) (tI i 1) (tI i 2) = 1
  · exact e ▸ go_ok F _ _ _ _ _ h
lemma invsum {n} (m:ℕ→ℕ) {f g:ℕ→ℝ} (h:∀j<n,m j<n∧m (m j)=j∧f j=g (m j)) : ∑ j∈range n,f j=∑ j∈range n,g j := by
  apply sum_nbij' m m <;> intro j hj <;> have := h j (by simpa using hj) <;> simp [this]
lemma half (F:B.Facts) (G:C.Facts) (p:Space) (o:0≤p 2) : Good p := by
  by_cases h:∀k,|p k|<64
  --> h : ∀ (k : Fin 3), |p.ofLp k| < 64
  · obtain ⟨a,b,c,d,e⟩:=G.1
    --> a : 0 < tN;  b : tI 0 0 = 0;  c : tI 0 1 = 0;  d : tI 0 2 = 0;  e : tI 0 3 = 30
    have t:=tree F G 30 0 a e
    --> t : Cub 30 (tI 0 0) (tI 0 1) (tI 0 2)
    rw [b,c,d] at t
    --> t : Cub 30 0 0 0
    have k (k):co 0≤p k∧p k<co (0+2^30) := by
      have:=abs_lt.1 (h k); norm_num [co]; /-> this : -64 < p.ofLp k ∧ p.ofLp k < 64  ⊢ -64 ≤ p.ofLp k ∧ p.ofLp k < 64 -/ exact ⟨this.1.le,this.2⟩
    exact t p o (k 0) (k 1) (k 2)
  --> h : ¬∀ (k : Fin 3), |p.ofLp k| < 64
  push Not at h
  --> h : ∃ k, 64 ≤ |p.ofLp k|
  obtain ⟨k,h⟩:=h
  --> k : Fin 3;  h : 64 ≤ |p.ofLp k|
  have far (f:ℕ→ℝ) (g:|f k|≤14) : 50≤‖p-vc f‖ := by
    have:=PiLp.norm_apply_le (p-vc f) k
    --> this : ‖(p - vc f).ofLp k‖ ≤ ‖p - vc f‖
    simp [vc_ap] at this
    --> this : |p.ofLp k - f ↑k| ≤ ‖p - vc f‖
    linarith [abs_sub_abs_le_abs_sub (p k) (f k)]
  obtain ⟨-,-,-,a,b,⟨c,d⟩,-⟩:=G
  --> a : ∀ j < 9, ∀ k < 3, |nX j k| ≤ 14;  b : ∀ j < gn, ∀ k < 3, |gX j k| ≤ 14 ∧ 5e-3 ≤ ga j
  --> c : 1 / √(2 * π * 100) - 0.72 ≤ ∑ j ∈ range 9, -(nZ j / 50);  d : gtail ≤ eps
  refine ⟨⟨100,by norm_num,?_⟩,le_trans (sum_le_sum fun j hj=>?_) d⟩
  --> ⊢ 1 / √(2 * π * 100) - 0.72 ≤ ∑ j ∈ range gn, gc j * gg j p + ∑ j ∈ range 17, cq j * softCoulomb (1 / √(100 + cv j)) ‖p - vc (cX j)‖ + vh p
  · have x:0≤∑ j∈range gn,gc j*gg j p := sum_nonneg fun j hj=>mul_nonneg (F.1 j (mem_range.1 hj)).2.1 (by rw [gg,gs_eq]; /-> j : ℕ;  hj : j ∈ range gn  ⊢ 0 ≤ rexp (-ga j * ‖p - vc (gX j)‖ ^ 2) -/ positivity)
    have y:0≤∑ j∈range 17,cq j*softCoulomb (1/√(100+cv j)) ‖p-vc (cX j)‖ := sum_nonneg fun j hj=>mul_nonneg (F.2.1 j (mem_range.1 hj)).2 (by rw [softCoulomb_eq_boys]; /-> j : ℕ;  hj : j ∈ range 17  ⊢ 0 ≤ 2 * (1 / √(100 + cv j)) / √π * boys 0 ((1 / √(100 + cv j)) ^ 2 * ‖p - vc (cX j)‖ ^ 2) -/ exact mul_nonneg (by positivity) (boys_nonneg _ _))
    have z:∑ j∈range 9,-(nZ j/50)≤vh p := sum_le_sum fun j hj=>by
      --> j : ℕ;  hj : j ∈ range 9
      --> ⊢ -(nZ j / 50) ≤ 1 / 100000 * (1 / ‖p - vc (nX j)‖ ^ 2) - nZ j / ‖p - vc (nX j)‖
      have:=div_le_div_of_nonneg_left (nZ0 j) (by norm_num) (far (nX j) (a j (mem_range.1 hj) k k.2))
      --> this : nZ j / ‖p - vc (nX j)‖ ≤ nZ j / 50
      linear_combination this+(1/100000)*sq_nonneg (1/‖p-vc (nX j)‖)
    linarith
  --> j : ℕ;  hj : j ∈ range gn  ⊢ gc j / ga j * gg j p ≤ gca j * rexp (-12)
  · obtain ⟨u,v⟩:=b j (mem_range.1 hj) k k.2
    --> u : |gX j ↑k| ≤ 14;  v : 5e-3 ≤ ga j
    obtain ⟨x,y,-⟩:=F.1 j (mem_range.1 hj)
    --> x : 0 < ga j;  y : 0 ≤ gc j
    have:=pow_le_pow_left₀ (by norm_num) (far (gX j) u) 2
    --> this : 50 ^ 2 ≤ ‖p - vc (gX j)‖ ^ 2
    rw [gg,gs_eq]
    --> ⊢ gc j / ga j * rexp (-ga j * ‖p - vc (gX j)‖ ^ 2) ≤ gca j * rexp (-12)
    exact mul_le_mul_of_nonneg_left (exp_le_exp.2 (by nlinarith only [this,v])) (div_nonneg y x.le)
lemma good (F:B.Facts) (G:C.Facts) (p:Space) : Good p := by
  rcases le_total 0 (p 2) with h|h
  --> h : 0 ≤ p.ofLp 2
  · exact half F G p h
  --> h : p.ofLp 2 ≤ 0
  let q:Space:=!₂[p 0,p 1,-p 2]
  have g:=half F G q (by simpa [q])
  --> g : Good q
  have n {f g:ℕ→ℝ} (h:g 0=f 0∧g 1=f 1∧g 2= -f 2) : ‖q-vc g‖=‖p-vc f‖ := by
    rw [←sq_eq_sq₀ (norm_nonneg _) (norm_nonneg _),nsq,nsq]; simp [q,vc,h]; /-> ⊢ (-p.ofLp 2 + f 2) ^ 2 = (p.ofLp 2 - f 2) ^ 2 -/ ring
  have a (f:ℝ→ℝ→ℝ):∑ j∈range gn,f (gc j) (ga j)*gg j p=∑ j∈range gn,f (gc j) (ga j)*gg j q := invsum gM fun j hj=>by
    --> f : ℝ → ℝ → ℝ;  j : ℕ;  hj : j < gn
    --> ⊢ gM j < gn ∧ gM (gM j) = j ∧ f (gc j) (ga j) * gg j p = f (gc (gM j)) (ga (gM j)) * gg (gM j) q
    obtain ⟨a,b,c,d,e⟩:=F.2.2.1 j hj
    --> a : gM j < gn;  b : gM (gM j) = j;  c : ga (gM j) = ga j;  d : gc (gM j) = gc j
    --> e : gX (gM j) 0 = gX j 0 ∧ gX (gM j) 1 = gX j 1 ∧ gX (gM j) 2 = -gX j 2
    exact ⟨a,b,by simp only [gg,gs_eq,c,d,n e]⟩
  have b (w):∑ j∈range 17,cq j*softCoulomb (1/√(w+cv j)) ‖p-vc (cX j)‖=∑ j∈range 17,cq j*softCoulomb (1/√(w+cv j)) ‖q-vc (cX j)‖ := invsum cM fun j hj=>by
    --> w : ℝ;  j : ℕ;  hj : j < 17
    --> ⊢ cM j < 17 ∧ cM (cM j) = j ∧ cq j * softCoulomb (1 / √(w + cv j)) ‖p - vc (cX j)‖ = cq (cM j) * softCoulomb (1 / √(w + cv (cM j))) ‖q - vc (cX (cM j))‖
    obtain ⟨a,b,c,d,e⟩:=F.2.2.2.1 j hj
    --> a : cM j < 17;  b : cM (cM j) = j;  c : cv (cM j) = cv j;  d : cq (cM j) = cq j
    --> e : cX (cM j) 0 = cX j 0 ∧ cX (cM j) 1 = cX j 1 ∧ cX (cM j) 2 = -cX j 2
    exact ⟨a,b,by simp only [c,d,n e]⟩
  have c:vh p=vh q := invsum (fun j=>if j=4 then 5 else if j=5 then 4 else if j=6 then 8 else if j=8 then 6 else j) fun j hj=>by
    --> j : ℕ;  hj : j < 9  ⊢ (long)
    rw [n (f:=nX j) (by interval_cases j <;> norm_num [nX])]
    interval_cases j <;> simp [nZ]
  simpa only [Good,a (fun c _=>c),a (fun c a=>c/a),b,c] using g
end
end

-- Module P
section
section
open QM Finset Real Numerics
lemma poin {a} (h:0<a) (A) {u} (hu:Test u) : ∫ x,gs a A x*u x^2≤√(a/π)^3*(∫ x,gs a A x*u x)^2+(∫ x,gs a A x*gradSq u x)/(2*a) := by
  have p:=gaussian_poincare h A 1 hu.trial
  --> p : (2 * a * ↑1 * ∫ (x : Space), rexp (-a * ‖x - A‖ ^ 2) * u x ^ 2) - ∑ m ∈ shellsBelow 1, 2 * a * (↑1 - ↑(m 0) - ↑(m 1) - ↑(m 2)) * (∫ (x : Space), oscillatorState (fun x => a) A m x * rexp (-(a / 2) * ‖x - A‖ ^ 2) * u x) ^ 2 ≤ ∫ (x : Space), rexp (-a * ‖x - A‖ ^ 2) * gradSq u x
  have s:shellsBelow 1={fun _=>0} := by decide
  --> s : shellsBelow 1 = {fun x => 0}
  have e (x):oscillatorState (fun _=>a) A (fun _=>0) x*exp (-(a/2)*‖x-A‖^2)=√(√(a/π))^3*gs a A x := by
    simp only [oscillatorState,oscillatorMode,Nat.factorial_zero,Nat.cast_one,div_one,Polynomial.hermite_zero,map_one,mul_one,prod_mul_distrib,prod_const,card_univ,Fintype.card_fin,←exp_sum,gs_eq]
    --> ⊢ √√(a / π) ^ 3 * rexp (∑ x_1, -(a / 2) * (x.ofLp x_1 - A.ofLp x_1) ^ 2) * rexp (-(a / 2) * ‖x - A‖ ^ 2) = √√(a / π) ^ 3 * rexp (-a * ‖x - A‖ ^ 2)
    rw [mul_assoc,←exp_add,nsq,Fin.sum_univ_three]; congr 2; /-> ⊢ -(a / 2) * (x.ofLp 0 - A.ofLp 0) ^ 2 + -(a / 2) * (x.ofLp 1 - A.ofLp 1) ^ 2 + -(a / 2) * (x.ofLp 2 - A.ofLp 2) ^ 2 + -(a / 2) * ((x.ofLp 0 - A.ofLp 0) ^ 2 + (x.ofLp 1 - A.ofLp 1) ^ 2 + (x.ofLp 2 - A.ofLp 2) ^ 2) = -a * ((x.ofLp 0 - A.ofLp 0) ^ 2 + (x.ofLp 1 - A.ofLp 1) ^ 2 + (x.ofLp 2 - A.ofLp 2) ^ 2) -/ ring
  --> e : ∀ (x : Space), oscillatorState (fun x => a) A (fun x => 0) x * rexp (-(a / 2) * ‖x - A‖ ^ 2) = √√(a / π) ^ 3 * gs a A x
  simp only [s,sum_singleton,e] at p
  --> p : … - 2 * a * (↑1 - ↑0 - ↑0 - ↑0) * (∫ (x : Space), √√(a / π) ^ 3 * gs a A x * u x) ^ 2 ≤ …
  simp only [←gs_eq,mul_assoc (√_^3),integral_const_mul,mul_pow] at p
  --> p : (2 * a * ↑1 * ∫ (x : Space), gs a A x * u x ^ 2) - 2 * a * (↑1 - ↑0 - ↑0 - ↑0) * ((√√(a / π) ^ 3) ^ 2 * (∫ (a_1 : Space), gs a A a_1 * u a_1) ^ 2) ≤ ∫ (x : Space), gs a A x * gradSq u x
  rw [pow_right_comm,sq_sqrt (sqrt_nonneg _)] at p
  --> p : … - 2 * a * (↑1 - ↑0 - ↑0 - ↑0) * (√(a / π) ^ 3 * …) ≤ …
  rw [←sub_le_iff_le_add',le_div_iff₀ (by positivity)]
  --> ⊢ ((∫ (x : Space), gs a A x * u x ^ 2) - …) * (2 * a) ≤ ∫ (x : Space), gs a A x * gradSq u x
  push_cast at p; /-> p : (2 * a * 1 * ∫ (x : Space), gs a A x * u x ^ 2) - 2 * a * (1 - 0 - 0 - 0) * … ≤ … -/ linarith

lemma wdi (k:Fin 3) : WeakDeriv (unit k) (fun x:Space=>1/‖x‖) (fun x=> -(x k/‖x‖^3)) := by
  refine .of_lines (by simpa using (by fun_prop : Weight fun x:Space=>1/‖x-0‖)) ?_ ?_
  --> ⊢ Weight fun x => -(x.ofLp k / ‖x‖ ^ 3)
  · refine Weight.mono (by fun_prop : Weight fun x:Space=>1/‖x-0‖^2) (Measurable.aestronglyMeasurable (by fun_prop)) fun x=>?_
    --> x : Space  ⊢ |(-(x.ofLp k / ‖x‖ ^ 3))| ≤ 1 / ‖x - 0‖ ^ 2
    by_cases h:x=0
    --> h : x = 0
    · simp [h]
    --> h : ¬x = 0
    have:=norm_pos_iff.2 h
    --> this : 0 < ‖x‖
    simp only [sub_zero,abs_neg,abs_div,abs_pow,abs_norm]
    --> ⊢ |x.ofLp k| / ‖x‖ ^ 3 ≤ 1 / ‖x‖ ^ 2
    field_simp; /-> ⊢ |x.ofLp k| ≤ ‖x‖ -/ exact PiLp.norm_apply_le x k
  --> ⊢ ∀ᵐ (x : Space), (Continuous fun t => 1 / ‖x + t • unit k‖) ∧ {t | ¬HasDerivAt (fun t => 1 / ‖x + t • unit k‖) (-((x + t • unit k).ofLp k / ‖x + t • unit k‖ ^ 3)) t}.Countable
  filter_upwards [ae_line_misses (ContinuousLinearMap.id ℝ Space) (fun x=>⟨x,rfl⟩) 0 (unit k)] with x hx
  --> x : Space;  hx : ∀ (t : ℝ), (ContinuousLinearMap.id ℝ Space) (x + t • unit k) ≠ 0
  have d (t:ℝ):HasDerivAt (fun t:ℝ=>1/‖x+t•unit k‖) (-((x+t•unit k) k/‖x+t•unit k‖^3)) t := by
    have n:‖x+t•unit k‖≠0 := norm_ne_zero_iff.2 (hx t)
    have a:=(((hasDerivAt_id' t).smul_const (unit k)).const_add x).norm_sq.sqrt (pow_ne_zero 2 n)
    --> a : HasDerivAt (fun y => √(‖x + y • unit k‖ ^ 2)) (2 * inner ℝ (x + t • unit k) (1 • unit k) / (2 * √(‖x + t • unit k‖ ^ 2))) t
    have i (y:Space):inner ℝ y (unit k)=y k := by simp [QM.unit,EuclideanSpace.inner_single_right]
    simp only [sqrt_sq (norm_nonneg _),one_smul,i] at a
    --> a : HasDerivAt (fun y => ‖x + y • unit k‖) (2 * (x + t • unit k).ofLp k / (2 * ‖x + t • unit k‖)) t
    refine ((hasDerivAt_const t (1:ℝ)).div a n).congr_deriv ?_
    --> ⊢ (0 * ‖x + t • unit k‖ - 1 * (2 * (x + t • unit k).ofLp k / (2 * ‖x + t • unit k‖))) / ‖x + t • unit k‖ ^ 2 = -…
    field_simp; /-> ⊢ 0 * ‖x + t • unit k‖ ^ 2 - (x + t • unit k).ofLp k = -(x + t • unit k).ofLp k -/ ring
  exact ⟨continuous_iff_continuousAt.2 fun t=>(d t).continuousAt,Set.countable_empty.mono fun t h=>h (d t)⟩
lemma pois0 {u:Space→ℝ} (hu:Test u) : ∫ x,1/‖x‖*lap u x= -(4*π)*u 0 := …  -- left out, as it's proved elsewhere
lemma pois {u:Space→ℝ} (hu:Test u) (x) : ∫ y,lap u y/‖x-y‖= -(4*π)*u x := by
  have t:Test fun y=>u (x+y) := ⟨hu.smooth.comp (by fun_prop),hu.compact.comp_homeomorph (Homeomorph.addLeft x)⟩
  have d (v) (f:Space→ℝ):pd v (fun y=>f (x+y))=fun y=>pd v f (x+y) := by ext y; simp only [pd,fderiv_comp_add_left]
  rw [←integral_add_left_eq_self _ x]
  simpa [lap,d,div_eq_inv_mul] using pois0 t
lemma kin {u f:Space→ℝ} (hu:Test u) (hf:Rapid f) {k:ℝ} (hk:0<k) : 2*(∫ x,f x*u x)-(∫ x,∫ y,f x*f y/‖x-y‖)/(4*π*k)≤k*∫ x,gradSq u x := by
  have t:=coulomb_tangent_le hf (g:=fun x=> -k*lap u x) (by have:=hu.lap.rapid; /-> this : Rapid (lap u)  ⊢ Rapid fun x => -k * lap u x -/ fun_prop)
  --> t : (2 * ∫ (x : Space) (y : Space), f x * (-k * lap u y) / ‖x - y‖) - ∫ (x : Space) (y : Space), -k * lap u x * (-k * lap u y) / ‖x - y‖ ≤ ∫ (x : Space) (y : Space), f x * f y / ‖x - y‖
  have e (f:Space→ℝ):∫ x,∫ y,f x*(-k*lap u y)/‖x-y‖=4*π*k*∫ x,f x*u x := by
    rw [←integral_const_mul]; congr 1; ext x
    --> x : Space  ⊢ ∫ (y : Space), f x * (-k * lap u y) / ‖x - y‖ = 4 * π * k * (f x * u x)
    simp only [mul_div_assoc,integral_const_mul,pois hu]; /-> ⊢ f x * (-k * (-(4 * π) * u x)) = 4 * π * k * (f x * u x) -/ ring
  have g:∫ x,lap u x*u x= -∫ x,gradSq u x := by
    simp only [lap,gradSq,sum_mul,sq]
    --> ⊢ ∫ (x : Space), ∑ i, pd (unit i) (pd (unit i) u) x * u x = -∫ (x : Space), ∑ x_1, pd (unit x_1) u x * pd (unit x_1) u x
    rw [integral_finsetSum _ fun k _=>hu.integrable_mul ((hu.pd _).pd _).continuous,integral_finsetSum _ fun k _=>(hu.pd _).integrable_mul (hu.pd _).continuous,←sum_neg_distrib]
    --> ⊢ ∑ i, ∫ (a : Space), pd (unit i) (pd (unit i) u) a * u a = ∑ x, -∫ (a : Space), pd (unit x) u a * pd (unit x) u a
    refine sum_congr rfl fun k _=>?_
    --> hk : 0 < k✝
    --> t : (2 * ∫ (x : Space) (y : Space), f x * (-k✝ * lap u y) / ‖x - y‖) - ∫ (x : Space) (y : Space), -k✝ * lap u x * (-k✝ * lap u y) / ‖x - y‖ ≤ …
    --> e : ∀ (f : Space → ℝ), ∫ (x : Space) (y : Space), f x * (-k✝ * lap u y) / ‖x - y‖ = 4 * π * k✝ * ∫ (x : Space), f x * u x
    --> k : Fin 3;  x✝ : k ∈ univ
    --> ⊢ ∫ (a : Space), pd (unit k) (pd (unit k) u) a * u a = -∫ (a : Space), pd (unit k) u a * pd (unit k) u a
    rw [hu.by_parts ((hu.pd _).smooth.of_le (by simp)),neg_neg]
  rw [e,e] at t
  --> t : 2 * (4 * π * k * ∫ (x : Space), f x * u x) - 4 * π * k * ∫ (x : Space), -k * lap u x * u x ≤ …
  simp only [mul_assoc (-k),integral_const_mul,g] at t
  --> t : … - 4 * π * k * (-k * -∫ (x : Space), gradSq u x) ≤ …
  rw [sub_le_comm,le_div_iff₀ (by positivity)]; /-> ⊢ ((2 * ∫ (x : Space), f x * u x) - k * ∫ (x : Space), gradSq u x) * (4 * π * k) ≤ ∫ (x : Space) (y : Space), f x * f y / ‖x - y‖ -/ linarith
end
end

-- Module L
def L.Facts : Prop :=
  ((0 : ℝ) < Numerics.«kap») ∧
  (Numerics.psd Numerics.«gn» fun «i» «j» : ℕ => (((if («i» = «j») then ((1 : ℝ) / (Numerics.«lD» «i»)) else (0 : ℝ)) - (Numerics.«l4» «i» «j»)) - (∑ «a» ∈ Finset.range (11 : ℕ), ((Numerics.«lT» «a» «i») * (Numerics.«lT» «a» «j»))))) ∧
  True
section
section
open QM Finset Real Numerics
lemma adj (n) (s X:ℕ→ℝ) : ∑ i∈range n,s i*(X i-∑ a∈range 11,lT a i*∑ j∈range n,lz a j*X j)=∑ i∈range n,s i*X i-∑ a∈range 11,(∑ i∈range n,s i*lT a i)*∑ j∈range n,lz a j*X j := by
  simp only [mul_sub,sum_sub_distrib,mul_sum (range 11),sum_mul,mul_assoc]; /-> ⊢ ∑ x ∈ range n, s x * X x - ∑ x ∈ range n, ∑ i ∈ range 11, s x * (lT i x * ∑ j ∈ range n, lz i j * X j) = ∑ i ∈ range n, s i * X i - ∑ x ∈ range 11, ∑ x_1 ∈ range n, s x_1 * (lT x x_1 * ∑ j ∈ range n, lz x j * X j) -/ rw [sum_comm]
lemma adj2 (n) (s t X:ℕ→ℝ) : ∑ i∈range n,(s i-∑ a∈range 11,t a*lz a i)*X i=∑ i∈range n,s i*X i-∑ a∈range 11,t a*∑ j∈range n,lz a j*X j := by
  simp only [sub_mul,sum_sub_distrib,mul_sum,sum_mul,mul_assoc]; /-> ⊢ ∑ x ∈ range n, s x * X x - ∑ x ∈ range n, ∑ x_1 ∈ range 11, t x_1 * (lz x_1 x * X x) = ∑ i ∈ range n, s i * X i - ∑ x ∈ range 11, ∑ i ∈ range n, t x * (lz x i * X i) -/ rw [sum_comm]
lemma mat (G:L.Facts) (l:ℕ→ℝ) (K:ℝ) (h:∀y:ℕ→ℝ,2*∑ i∈range gn,y i*l i-∑ i∈range gn,y i*∑ j∈range gn,y j*lG i j≤K) : ∑ i∈range gn,lD i*l i*l i≤K+∑ a∈range 11,(∑ j∈range gn,lz a j*l j)^2 := by
  let s:=fun i=>lD i*l i
  let t:=fun a=>∑ i∈range gn,s i*lT a i
  let y:=fun i=>s i-∑ a∈range 11,t a*lz a i
  have A (X):=(adj gn s X).trans (adj2 gn s t X).symm
  --> A : ∀ (X : ℕ → ℝ), ∑ i ∈ range gn, s i * (X i - ∑ a ∈ range 11, lT a i * ∑ j ∈ range gn, lz a j * X j) = ∑ i ∈ range gn, (s i - ∑ a ∈ range 11, t a * lz a i) * X i
  have p:=G.2.1 s
  simp only [mul_sub,sub_mul,sum_sub_distrib] at p
  --> p : 0 ≤ ∑ x ∈ range gn, ∑ x_1 ∈ range gn, (s x * if x = x_1 then 1 / lD x else 0) * s x_1 - ∑ x ∈ range gn, ∑ x_1 ∈ range gn, s x * l4 x x_1 * s x_1 - ∑ x ∈ range gn, ∑ x_1 ∈ range gn, (s x * ∑ a ∈ range 11, lT a x * lT a x_1) * s x_1
  have a:∑ i∈range gn,∑ j∈range gn,s i*(if i=j then 1/lD i else 0)*s j=∑ i∈range gn,s i*l i := sum_congr rfl fun i hi=>by
    --> i : ℕ;  hi : i ∈ range gn  ⊢ ∑ j ∈ range gn, (s i * if i = j then 1 / lD i else 0) * s j = s i * l i
    simp only [mul_ite,ite_mul,mul_zero,zero_mul,sum_ite_eq,hi,if_true,s]
    --> ⊢ lD i * l i * (1 / lD i) * (lD i * l i) = lD i * l i * l i
    by_cases z:lD i=0
    --> z : lD i = 0
    · simp [z]
    --> z : ¬lD i = 0
    field_simp
  have b:∑ i∈range gn,∑ j∈range gn,s i*l4 i j*s j=∑ i∈range gn,y i*∑ j∈range gn,y j*lG i j := by
    have u (j):∑ i∈range gn,s i*l4 i j=∑ i∈range gn,y i*l2 i j := A fun i=>l2 i j
    have v (i):∑ j∈range gn,s j*l2 i j=∑ j∈range gn,y j*lG i j := A (lG i)
    rw [sum_comm]; simp only [←sum_mul,u,←v]; simp only [sum_mul,mul_sum]; rw [sum_comm]
    --> ⊢ ∑ y_1 ∈ range gn, ∑ x ∈ range gn, y y_1 * l2 y_1 x * s x = ∑ x ∈ range gn, ∑ i ∈ range gn, y x * (s i * l2 x i)
    exact sum_congr rfl fun _ _=>sum_congr rfl fun _ _=>by ring
  have c:∑ i∈range gn,∑ j∈range gn,s i*(∑ a∈range 11,lT a i*lT a j)*s j=∑ a∈range 11,t a^2 := by
    simp only [t,sq,sum_mul,mul_sum]; rw [sum_comm (s:=range 11)]; refine sum_congr rfl fun _ _=>?_
    --> x✝¹ : ℕ;  x✝ : x✝¹ ∈ range gn
    --> ⊢ ∑ x ∈ range gn, ∑ i ∈ range 11, s x✝¹ * (lT i x✝¹ * lT i x) * s x = ∑ x ∈ range 11, ∑ i ∈ range gn, s i * lT x i * (s x✝¹ * lT x x✝¹)
    rw [sum_comm]; /-> ⊢ ∑ y ∈ range 11, ∑ x ∈ range gn, s x✝¹ * (lT y x✝¹ * lT y x) * s x = … -/ exact sum_congr rfl fun _ _=>sum_congr rfl fun _ _=>by ring
  have d:2*∑ a∈range 11,t a*∑ j∈range gn,lz a j*l j≤∑ a∈range 11,t a^2+∑ a∈range 11,(∑ j∈range gn,lz a j*l j)^2 := by
    rw [mul_sum,←sum_add_distrib]; /-> ⊢ ∑ i ∈ range 11, 2 * (t i * ∑ j ∈ range gn, lz i j * l j) ≤ ∑ x ∈ range 11, (t x ^ 2 + (∑ j ∈ range gn, lz x j * l j) ^ 2) -/ exact sum_le_sum fun a _=>by rw [←mul_assoc]; /-> a : ℕ;  x✝ : a ∈ range 11  ⊢ 2 * t a * ∑ j ∈ range gn, lz a j * l j ≤ t a ^ 2 + (∑ j ∈ range gn, lz a j * l j) ^ 2 -/ exact two_mul_le_add_sq _ _
  have e:∑ i∈range gn,y i*l i=_:=adj2 gn s t l
  --> e : ∑ i ∈ range gn, y i * l i = ∑ i ∈ range gn, s i * l i - ∑ a ∈ range 11, t a * ∑ j ∈ range gn, lz a j * l j
  change ∑ i∈range gn,s i*l i≤_
  --> ⊢ ∑ i ∈ range gn, s i * l i ≤ K + ∑ a ∈ range 11, (∑ j ∈ range gn, lz a j * l j) ^ 2
  linarith only [a,b,c,d,e,p,h y]
noncomputable def gcomb (y:ℕ→ℝ) (x:Space) := ∑ j∈range gn,y j*gg j x
lemma ggr (F:B.Facts) {j} (h:j∈range gn) : Rapid (gg j) := (gs_tr (F.1 j (mem_range.1 h)).1 _).rapid
lemma gcr (F:B.Facts) (y) : Rapid (gcomb y) := Rapid.sum _ fun j h=>by have:=ggr F h; /-> this : Rapid (gg j)  ⊢ Rapid fun x => y j * gg j x -/ fun_prop
lemma gci (F:B.Facts) (y) {u} (hu:Rapid u) : ∫ x,gcomb y x*u x=∑ j∈range gn,y j*∫ x,gg j x*u x := by
  simp only [gcomb,sum_mul,mul_assoc]
  --> ⊢ ∫ (x : Space), ∑ x_1 ∈ range gn, y x_1 * (gg x_1 x * u x) = ∑ j ∈ range gn, y j * ∫ (x : Space), gg j x * u x
  rw [integral_finsetSum _ fun j h=>((ggr F h).weight.mul_rapid hu).integrable.const_mul _]; /-> ⊢ ∑ i ∈ range gn, ∫ (a : Space), y i * (gg i a * u a) = ∑ j ∈ range gn, y j * ∫ (x : Space), gg j x * u x -/ simp only [integral_const_mul]
noncomputable def hd (x:Space):ℝ := ∑ j∈range 9,1/‖x-vc (nX j)‖^2
@[fun_prop] lemma hd_w : Weight hd := by unfold hd; /-> ⊢ Weight fun x => ∑ j ∈ range 9, 1 / ‖x - vc (nX j)‖ ^ 2 -/ fun_prop
noncomputable def ve (x:Space):ℝ := -gcomb gc x-1/100000*hd x
lemma ve_w (F:B.Facts) : Weight ve := (gcr F gc).weight.neg.sub (hd_w.const_mul _)
lemma onebody (F:B.Facts) (G:L.Facts) (g:∀p,Good p) (u) (hu:Test u) : -0.72*∫ y,u y^2≤form₁ (fun x=>ve x-0.72) u u+∑ a∈range 11,1*(∫ y,gcomb (lz a) y*u y)^2 := by
  have r:=hu.rapid
  --> r : Rapid u
  have r2:Rapid fun x=>u x^2 := by simp only [sq]; /-> ⊢ Rapid fun x => u x * u x -/ fun_prop
  have I {v} (h:Weight v):=(h.mul_rapid r2).integrable
  --> I : ∀ {v : Space → ℝ}, Weight v → Integrable (fun x => v x * u x ^ 2) volume
  have P {j} (h:j∈range gn):=F.1 j (mem_range.1 h)
  --> P : ∀ {j : ℕ}, j ∈ range gn → 0 < ga j ∧ 0 ≤ gc j ∧ 12 ≤ ga j * (↑(gR j) / 8388608) ^ 2
  have m:=mat G (fun j=>∫ x,gg j x*u x) (kap*∫ x,gradSq u x) fun y=>by
    --> y : ℕ → ℝ
    --> ⊢ (2 * ∑ i ∈ range gn, y i * ∫ (x : Space), gg i x * u x) - ∑ i ∈ range gn, y i * ∑ j ∈ range gn, y j * lG i j ≤ kap * ∫ (x : Space), gradSq u x
    refine le_trans (le_of_eq ?_) (kin hu (gcr F y) G.1)
    --> ⊢ … = (2 * ∫ (x : Space), gcomb y x * u x) - (∫ (x : Space) (y_1 : Space), gcomb y x * gcomb y y_1 / ‖x - y_1‖) / (4 * π * kap)
    rw [gci F y r,sub_right_inj]; unfold gcomb
    --> ⊢ … = (∫ (x : Space) (y_1 : Space), ((∑ j ∈ range gn, y j * gg j x) * ∑ j ∈ range gn, y j * gg j y_1) / ‖x - y_1‖) / (4 * π * kap)
    rw [repulsion_sum_sum _ _ _ _ (fun _=>ggr F) (fun _=>ggr F)]
    --> ⊢ … = (∑ i ∈ range gn, y i * ∑ j ∈ range gn, y j * ∫ (x : Space) (y : Space), gg i x * gg j y / ‖x - y‖) / (4 * π * kap)
    simp only [mul_sum,sum_div]
    --> ⊢ ∑ x ∈ range gn, ∑ i ∈ range gn, y x * (y i * lG x i) = ∑ x ∈ range gn, ∑ i ∈ range gn, y x * (y i * ∫ (x_1 : Space) (y : Space), gg x x_1 * gg i y / ‖x_1 - y‖) / (4 * π * kap)
    refine sum_congr rfl fun i hi=>sum_congr rfl fun j hj=>?_
    --> i : ℕ;  hi : i ∈ range gn;  j : ℕ;  hj : j ∈ range gn
    --> ⊢ y i * (y j * lG i j) = y i * (y j * ∫ (x : Space) (y : Space), gg i x * gg j y / ‖x - y‖) / (4 * π * kap)
    rw [gg,gg,gs_rep2 (P hi).1 (P hj).1,vsq,lG,gd]; /-> ⊢ y i * (y j * (rep (ga i) (ga j) (∑ k ∈ range 3, (gX i k - gX j k) ^ 2) / (4 * π * kap))) = y i * (y j * rep (ga i) (ga j) (∑ k ∈ range 3, (gX i k - gX j k) ^ 2)) / (4 * π * kap) -/ ring
  --> m : ∑ i ∈ range gn, (lD i * ∫ (x : Space), gg i x * u x) * ∫ (x : Space), gg i x * u x ≤ (kap * ∫ (x : Space), gradSq u x) + ∑ a ∈ range 11, (∑ j ∈ range gn, lz a j * ∫ (x : Space), gg j x * u x) ^ 2
  have a:∫ x,gcomb gc x*u x^2≤∑ j∈range gn,lD j*(∫ x,gg j x*u x)*(∫ x,gg j x*u x)+(∫ x,gcomb gca x*gradSq u x)/2 := by
    rw [gci F _ r2,gci F _ hu.gradSq.rapid,sum_div,←sum_add_distrib]
    --> ⊢ ∑ j ∈ range gn, gc j * ∫ (x : Space), gg j x * u x ^ 2 ≤ ∑ x ∈ range gn, (((lD x * ∫ (x_1 : Space), gg x x_1 * u x_1) * ∫ (x_1 : Space), gg x x_1 * u x_1) + (gca x * ∫ (x_1 : Space), gg x x_1 * gradSq u x_1) / 2)
    refine sum_le_sum fun j h=>(mul_le_mul_of_nonneg_left (poin (P h).1 _ hu) (P h).2.1).trans (le_of_eq ?_)
    --> j : ℕ;  h : j ∈ range gn
    --> ⊢ gc j * (√(ga j / π) ^ 3 * (∫ (x : Space), gs (ga j) (vc (gX j)) x * u x) ^ 2 + (∫ (x : Space), gs (ga j) (vc (gX j)) x * gradSq u x) / (2 * ga j)) = ((lD j * ∫ (x : Space), gg j x * u x) * ∫ (x : Space), gg j x * u x) + (gca j * ∫ (x : Space), gg j x * gradSq u x) / 2
    simp only [lD,gca,gg]; /-> ⊢ … = ((gc j * √(ga j / π) ^ 3 * ∫ (x : Space), gs (ga j) (vc (gX j)) x * u x) * ∫ (x : Space), gs (ga j) (vc (gX j)) x * u x) + (gc j / ga j * ∫ (x : Space), gs (ga j) (vc (gX j)) x * gradSq u x) / 2 -/ ring
  have b:∫ x,gcomb gca x*gradSq u x≤eps*∫ x,gradSq u x := by
    rw [←integral_const_mul]
    --> ⊢ ∫ (x : Space), gcomb gca x * gradSq u x ≤ ∫ (a : Space), eps * gradSq u a
    exact integral_mono ((gcr F _).weight.mul_rapid hu.gradSq.rapid).integrable (hu.gradSq.integrable.const_mul _) fun x=>mul_le_mul_of_nonneg_right (g x).2 (by unfold gradSq; /-> x : Space  ⊢ 0 ≤ ∑ k, pd (unit k) u x ^ 2 -/ positivity)
  have c:∫ x,hd x*u x^2≤∑ j∈range 9,4*∫ x,gradSq u x := by
    simp only [hd,sum_mul]; rw [integral_finsetSum _ fun _ _=>I (by fun_prop)]
    --> ⊢ ∑ i ∈ range 9, ∫ (a : Space), 1 / ‖a - vc (nX i)‖ ^ 2 * u a ^ 2 ≤ ∑ j ∈ range 9, 4 * ∫ (x : Space), gradSq u x
    exact sum_le_sum fun j _=>hardy hu _
  rw [form₁_self ((ve_w F).sub (.const _)) hu.trial]
  --> ⊢ -0.72 * ∫ (y : Space), u y ^ 2 ≤ ((∫ (x : Space), gradSq u x) / 2 + ∫ (x : Space), (ve x - 0.72) * u x ^ 2) + …
  simp only [gci F _ r,one_mul,sub_mul]
  --> ⊢ -0.72 * ∫ (y : Space), u y ^ 2 ≤ ((∫ (x : Space), gradSq u x) / 2 + ∫ (x : Space), ve x * u x ^ 2 - 0.72 * u x ^ 2) + ∑ x ∈ range 11, (∑ j ∈ range gn, lz x j * ∫ (x : Space), gg j x * u x) ^ 2
  rw [integral_sub (I (ve_w F)) (I (.const _))]
  --> ⊢ -0.72 * ∫ (y : Space), u y ^ 2 ≤ (∫ (x : Space), gradSq u x) / 2 + ((∫ (a : Space), ve a * u a ^ 2) - ∫ (a : Space), 0.72 * u a ^ 2) + …
  simp only [ve,sub_mul]
  --> ⊢ -0.72 * ∫ (y : Space), u y ^ 2 ≤ (∫ (x : Space), gradSq u x) / 2 + ((∫ (a : Space), -gcomb gc a * u a ^ 2 - 1 / 100000 * hd a * u a ^ 2) - ∫ (a : Space), 0.72 * u a ^ 2) + …
  rw [integral_sub (I (gcr F gc).weight.neg) (I (hd_w.const_mul _))]
  --> ⊢ -0.72 * ∫ (y : Space), u y ^ 2 ≤ (∫ (x : Space), gradSq u x) / 2 + (((∫ (a : Space), -gcomb gc a * u a ^ 2) - ∫ (a : Space), 1 / 100000 * hd a * u a ^ 2) - ∫ (a : Space), 0.72 * u a ^ 2) + …
  simp only [neg_mul,integral_neg,mul_assoc,integral_const_mul]
  --> ⊢ -(0.72 * ∫ (y : Space), u y ^ 2) ≤ (∫ (x : Space), gradSq u x) / 2 + (((-∫ (a : Space), gcomb gc a * u a ^ 2) - 1 / 100000 * ∫ (a : Space), hd a * u a ^ 2) - 0.72 * ∫ (y : Space), u y ^ 2) + …
  simp only [kap,sum_const,card_range,nsmul_eq_mul,Nat.cast_ofNat] at m c
  --> m : … ≤ (((1 - eps) / 2 - 36e-5) * ∫ (x : Space), gradSq u x) + …
  --> c : ∫ (x : Space), hd x * u x ^ 2 ≤ 9 * (4 * ∫ (x : Space), gradSq u x)
  linear_combination m+a+b/2+c/100000
lemma ons (F:B.Facts) (g:∀p,Good p) (x:Config 22) (h:∀i j,i≠j→x i≠x j) : enuc-lself/2+∑ i,(ve (x i)-0.72)≤(molecule 22 11 nuclei).potential x := by
  choose w w0 hw using fun i=>(g (x i)).1
  --> w : Fin 22 → ℝ;  w0 : ∀ (i : Fin 22), w i > 0
  --> hw : ∀ (i : Fin 22), 1 / √(2 * π * w i) - 0.72 ≤ ∑ j ∈ range gn, gc j * gg j (x i) + ∑ j ∈ range 17, cq j * softCoulomb (1 / √(w i + cv j)) ‖x i - vc (cX j)‖ + vh (x i)
  have o:=(onsager_clouds x w0 (range 17) cq (fun j=>vc (cX j)) (v:=cv) fun j h=>(F.2.1 j (mem_range.1 h)).1).trans (sum_le_sum fun i _=>sum_le_sum fun j hj=>softCoulomb_le _ (norm_pos_iff.2 (sub_ne_zero.2 (h i j (mem_Iio.1 hj).ne'))))
  --> o : ∑ i, (∑ a ∈ range 17, cq a * softCoulomb (1 / √(w i + cv a)) ‖x i - vc (cX a)‖ - 1 / √(2 * π * w i)) - (∑ a ∈ range 17, ∑ b ∈ range 17, cq a * softCoulomb (1 / √(cv a + cv b)) ‖vc (cX a) - vc (cX b)‖ * cq b) / 2 ≤ ∑ i, ∑ i_1 < i, 1 / ‖x i - x i_1‖
  have e:∑ a∈range 17,∑ b∈range 17,cq a*softCoulomb (1/√(cv a+cv b)) ‖vc (cX a)-vc (cX b)‖*cq b=lself := by simp only [lself,lsc,F0_eq,softCoulomb_eq_boys,vsq]
  have v (p):vh p=1/100000*hd p+vn p := by simp only [vh,hd,vn,sum_sub_distrib,mul_sum]; /-> ⊢ ∑ x ∈ range 9, 1 / 100000 * (1 / ‖p - vc (nX x)‖ ^ 2) - ∑ x ∈ range 9, nZ x / ‖p - vc (nX x)‖ = ∑ i ∈ range 9, 1 / 100000 * (1 / ‖p - vc (nX i)‖ ^ 2) + -∑ x ∈ range 9, nZ x / ‖p - vc (nX x)‖ -/ exact sub_eq_add_neg _ _
  have s:=sum_le_sum (s:=univ) fun i _=>hw i
  --> s : ∑ i, (1 / √(2 * π * w i) - 0.72) ≤ ∑ i, (∑ j ∈ range gn, gc j * gg j (x i) + ∑ j ∈ range 17, cq j * softCoulomb (1 / √(w i + cv j)) ‖x i - vc (cX j)‖ + vh (x i))
  rw [e] at o
  --> o : … - lself / 2 ≤ ∑ i, ∑ i_1 < i, 1 / ‖x i - x i_1‖
  simp only [molecule,coulomb,en_eq,vn_eq,ve,gcomb,v,sum_sub_distrib,sum_add_distrib,sum_neg_distrib] at o s ⊢
  --> o : ∑ x_1, ∑ a ∈ range 17, cq a * softCoulomb (1 / √(w x_1 + cv a)) ‖x x_1 - vc (cX a)‖ - ∑ x, 1 / √(2 * π * w x) - lself / 2 ≤ ∑ i, ∑ i_1 < i, 1 / ‖x i - x i_1‖
  --> s : ∑ x, 1 / √(2 * π * w x) - ∑ x, 0.72 ≤ ∑ x_1, ∑ j ∈ range gn, gc j * gg j (x x_1) + ∑ x_1, ∑ j ∈ range 17, cq j * softCoulomb (1 / √(w x_1 + cv j)) ‖x x_1 - vc (cX j)‖ + (∑ x_1, 1 / 100000 * hd (x x_1) + ∑ x_1, vn (x x_1))
  --> ⊢ enuc - lself / 2 + (-∑ x_1, ∑ j ∈ range gn, gc j * gg j (x x_1) - ∑ x_1, 1 / 100000 * hd (x x_1) - ∑ x, 0.72) ≤ ∑ x_1, ∑ j < x_1, 1 / ‖x x_1 - x j‖ - -∑ x_1, vn (x x_1) + enuc
  linarith only [o,s]
lemma lower (F:B.Facts) (G:L.Facts) (g:∀p,Good p) : lE≤quantity := by
  refine (regular_molecule 22 11 nuclei).le_groundEnergy_iff.2 fun u hu hp=>?_
  --> u : (Fin 22 → Space) → ℝ;  hu : Test u;  hp : (molecule 22 11 nuclei).Allowed u
  --> ⊢ lE * ∫ (x : Fin 22 → Space), u x ^ 2 ≤ (molecule 22 11 nuclei).energy u
  have W:Weight fun x=>ve x-0.72:=(ve_w F).sub (.const _)
  have f (s):=filling_squares (up:=11) (t:=range 11) (w:=fun _=>1) s (by norm_num) hp hu W (fun a _=>gcr F (lz a)) (fun _ _=>zero_le_one) (onebody F G g)
  --> f : ∀ (s : ℕ), (↑(spinCount 22 11 s) * -0.72 - ∑ a ∈ range 11, 1 * ∫ (y : Space), gcomb (lz a) y ^ 2) * ∫ (x : Config 22), u x ^ 2 ≤ ∑ i with spin 11 i = s, ((∫ (x : Config 22), gradSqOf i u x) / 2 + ∫ (x : Config 22), (ve (x i) - 0.72) * u x ^ 2)
  have t:∑ a∈range 11,1*∫ y,gcomb (lz a) y^2=ltr := sum_congr rfl fun a _=>by
    --> a : ℕ;  x✝ : a ∈ range 11
    --> ⊢ 1 * ∫ (y : Space), gcomb (lz a) y ^ 2 = ∑ i ∈ range gn, ∑ j ∈ range gn, lz a i * lS i j * lz a j
    simp only [one_mul,sq,gcomb]
    --> ⊢ ∫ (y : Space), (∑ j ∈ range gn, lz a j * gg j y) * ∑ j ∈ range gn, lz a j * gg j y = …
    rw [integral_sum_mul_sum _ _ _ _ fun i hi j hj=>((ggr F hi).weight.mul_rapid (ggr F hj)).integrable]
    --> ⊢ ∑ i ∈ range gn, ∑ j ∈ range gn, (lz a i * ∫ (x : Space), gg i x * gg j x) * lz a j = …
    refine sum_congr rfl fun i hi=>sum_congr rfl fun j hj=>?_
    --> i : ℕ;  hi : i ∈ range gn;  j : ℕ;  hj : j ∈ range gn
    --> ⊢ (lz a i * ∫ (x : Space), gg i x * gg j x) * lz a j = lz a i * lS i j * lz a j
    rw [gg,gg,gs_ov (add_pos (F.1 i (mem_range.1 hi)).1 (F.1 j (mem_range.1 hj)).1),vsq]; /-> ⊢ lz a i * ovl (ga i) (ga j) (∑ k ∈ range 3, (gX i k - gX j k) ^ 2) * lz a j = lz a i * lS i j * lz a j -/ rfl
  have s:=add_spins (f 0) (f 1)
  --> s : ((↑(spinCount 22 11 0) * -0.72 - ∑ a ∈ range 11, 1 * ∫ (y : Space), gcomb (lz a) y ^ 2) * ∫ (x : Config 22), u x ^ 2) + (↑(spinCount 22 11 1) * -0.72 - ∑ a ∈ range 11, 1 * ∫ (y : Space), gcomb (lz a) y ^ 2) * ∫ (x : Config 22), u x ^ 2 ≤ ∑ i, ((∫ (x : Config 22), gradSqOf i u x) / 2 + ∫ (x : Config 22), (ve (x i) - 0.72) * u x ^ 2)
  rw [t,sum_add_distrib,show spinCount 22 11 0=11 from rfl,show spinCount 22 11 1=11 from rfl] at s
  --> s : ((↑11 * -0.72 - ltr) * ∫ (x : Config 22), u x ^ 2) + (↑11 * -0.72 - ltr) * ∫ (x : Config 22), u x ^ 2 ≤ ∑ x, (∫ (x_1 : Config 22), gradSqOf x u x_1) / 2 + ∑ x, ∫ (x_1 : Config 22), (ve (x_1 x) - 0.72) * u x_1 ^ 2
  have r:=hu.rapid
  --> r : Rapid u
  have r2:Rapid fun x=>u x^2 := by simp only [sq]; fun_prop
  have I {v} (h:Weight v):=(h.mul_rapid r2).integrable
  --> I : ∀ {v : (Fin 22 → Space) → ℝ}, Weight v → Integrable (fun x => v x * u x ^ 2) volume
  have w (i):Weight fun x:Config 22=>ve (x i)-0.72 := by
    first | fun_prop | exact W.comp (A:=fun x:Config 22=>x i) (by fun_prop)
  have m:=integral_mono_ae (I ((Weight.const (enuc-lself/2)).add (Weight.sum univ fun i _=>w i))) (I (Weight.molecule 11 nuclei)) (ae_distinct.mono fun x h=>mul_le_mul_of_nonneg_right (ons F g x h) (sq_nonneg _))
  --> m : ∫ (x : Fin 22 → Space), (enuc - lself / 2 + ∑ i, (ve (x i) - 0.72)) * u x ^ 2 ≤ ∫ (x : Fin 22 → Space), (molecule 22 11 nuclei).potential x * u x ^ 2
  simp only [add_mul] at m
  --> m : ∫ (x : Fin 22 → Space), (enuc - lself / 2) * u x ^ 2 + (∑ i, (ve (x i) - 0.72)) * u x ^ 2 ≤ …
  rw [integral_add (I (.const _)) (I (Weight.sum univ fun i _=>w i)),integral_const_mul] at m
  --> m : ((enuc - lself / 2) * ∫ (a : Fin 22 → Space), u a ^ 2) + ∫ (a : Fin 22 → Space), (∑ i, (ve (a i) - 0.72)) * u a ^ 2 ≤ …
  simp only [sum_mul] at m
  --> m : … + ∫ (a : Fin 22 → Space), ∑ i, (ve (a i) - 0.72) * u a ^ 2 ≤ …
  rw [integral_finsetSum _ fun i _=>I (w i)] at m
  --> m : … + ∑ i, ∫ (a : Fin 22 → Space), (ve (a i) - 0.72) * u a ^ 2 ≤ …
  rw [energy_eq (Weight.molecule 11 nuclei) hu.trial]
  --> ⊢ … ≤ ∑ i, (∫ (x : Config 22), gradSqOf i u x) / (2 * (molecule 22 11 nuclei).mass i) + ∫ (x : Fin 22 → Space), (molecule 22 11 nuclei).potential x * u x ^ 2
  simp only [show ∀i,(molecule 22 11 nuclei).mass i=1 from fun _=>rfl,mul_one,lE]
  --> ⊢ (enuc - lself / 2 - 22 * 0.72 - 2 * ltr) * ∫ (x : Fin 22 → Space), u x ^ 2 ≤ ∑ x, (∫ (x_1 : Config 22), gradSqOf x u x_1) / 2 + …
  push_cast at s
  --> s : ((11 * -0.72 - ltr) * ∫ (x : Config 22), u x ^ 2) + (11 * -0.72 - ltr) * ∫ (x : Config 22), u x ^ 2 ≤ …
  linear_combination s+m
end
end

-- Module Main
def Main.Facts : Prop :=
  ((-(133.5936 : ℝ)) ≤ (Numerics.«lE»)) ∧
  ((Numerics.«uE») < (-(110.2285 : ℝ))) ∧
  True
theorem Facts.U (h : _root_.Facts) : U.Facts :=
  ⟨h.1, h.2.1, trivial⟩
theorem Facts.B (h : _root_.Facts) : B.Facts :=
  ⟨h.2.2.1, h.2.2.2.1, h.2.2.2.2.1, h.2.2.2.2.2.1, trivial⟩
theorem Facts.C (h : _root_.Facts) : C.Facts := …  -- left out, as it's much like another proof
theorem Facts.L (h : _root_.Facts) : L.Facts :=
  ⟨h.2.2.2.2.2.2.2.2.2.2.2.2.1, h.2.2.2.2.2.2.2.2.2.2.2.2.2.1, trivial⟩
theorem Facts.Main (h : _root_.Facts) : Main.Facts :=
  ⟨h.2.2.2.2.2.2.2.2.2.2.2.2.2.2.1, h.2.2.2.2.2.2.2.2.2.2.2.2.2.2.2.1, trivial⟩
section
theorem main : Facts → Claim (-133.5936) ∧ ¬Claim (-110.2285) := by
  intro h
  --> h : Facts
  have a:=lower h.B h.L (good h.B h.C)
  --> a : Numerics.lE ≤ quantity
  have b:=upper h.U
  --> b : quantity ≤ Numerics.uE
  obtain ⟨c,d,_⟩:=h.Main
  --> c : -133.5936 ≤ Numerics.lE;  d : Numerics.uE < -110.2285;  right✝ : True
  unfold Claim
  --> ⊢ -133.5936 ≤ quantity ∧ ¬-110.2285 ≤ quantity
  constructor
  --> ⊢ -133.5936 ≤ quantity
  · linarith
  --> ⊢ ¬-110.2285 ≤ quantity
  · intro e; /-> e : -110.2285 ≤ quantity  ⊢ False -/ linarith
end
```
